# The free energy of the warm dense electron gas: a lower bound proved in Lean

## Problem

I want a rigorous lower bound on the Helmholtz free energy of the electron gas in the regime of warm dense matter, in hartree per electron. The Wigner–Seitz radius is 2 bohr and the temperature is 0.5 hartree (158,000 K), close to the Fermi temperature, so that heat, quantum statistics and the Coulomb force all matter, as they do on the way to inertial fusion. The electrons are nonrelativistic, have spin 1/2 and repel as 1/r, and a rigid, uniform positive background makes the system neutral. The energy includes the background's own. The background fills a cube with hard walls that holds n³ electrons, in the limit of large n. Half of the electrons have each spin. The known value, from the ideal Fermi gas and a published fit to path-integral Monte Carlo, is -0.8692 hartree.

## Result

The exact value is at least -0.8962194. That is below the reference value by 3.1% of that value's size.

## The claim in Lean 4

```lean
import Mathlib

open MeasureTheory

abbrev Space := EuclideanSpace ℝ (Fin 3)

/-- The Wigner–Seitz radius: a ball of this radius holds one electron on average. -/
noncomputable def rs : ℝ := 2

/-- The temperature, in hartree. -/
noncomputable def temperature : ℝ := 0.5

/-- `ψ` is a normalised state of `N` electrons, of which the first `up` have spin up. -/
def IsState (N up : ℕ) (ψ : (Fin N → Space) → ℝ) : Prop :=
  ContDiff ℝ (⊤ : ℕ∞) ψ ∧ HasCompactSupport ψ ∧
    (∀ i j : Fin N, i ≠ j → (i.val < up ↔ j.val < up) → ∀ x, ψ (x ∘ Equiv.swap i j) = -ψ x) ∧
    ∫ x, ψ x ^ 2 = 1

noncomputable def kinetic {N : ℕ} (ψ : (Fin N → Space) → ℝ) : ℝ :=
  1 / 2 * ∫ x, ∑ i, ∑ k, fderiv ℝ ψ x (Pi.single i (EuclideanSpace.single k 1)) ^ 2

/-- The mean energy of `ψ`, if particles at `x` have the potential energy `V x`. -/
noncomputable def energy {N : ℕ} (V ψ : (Fin N → Space) → ℝ) : ℝ :=
  kinetic ψ + ∫ x, V x * ψ x ^ 2

/-- The side of a cube that holds one electron on average. -/
noncomputable def side : ℝ := (4 * Real.pi / 3) ^ (1 / 3 : ℝ) * rs

/-- The edges of a cell, which has one electron and a unit of uniform positive charge. -/
noncomputable def edge : Fin 3 → Space :=
  ![!₂[side, 0, 0], !₂[0, side, 0], !₂[0, 0, side]]

/-- The electric potential at `r` of the positive charge in `n` cells along each edge. -/
noncomputable def background (n : ℕ) (r : Space) : ℝ :=
  ∫ t in Set.Icc (0 : Fin 3 → ℝ) (fun _ => n), 1 / ‖r - ∑ k, t k • edge k‖

/-- The Coulomb energy of electrons at `x` and of that positive charge. -/
noncomputable def coulomb {N : ℕ} (n : ℕ) (x : Fin N → Space) : ℝ :=
  (∑ i, ∑ j ∈ Finset.Iio i, 1 / ‖x i - x j‖) - (∑ i, background n (x i)) +
    (∫ t in Set.Icc (0 : Fin 3 → ℝ) (fun _ => n), background n (∑ k, t k • edge k)) / 2

/-- `ψ` is a state of `n ^ 3` electrons that stay within the cube of positive charge. -/
def IsGas (n up : ℕ) (ψ : (Fin (n ^ 3) → Space) → ℝ) : Prop :=
  IsState (n ^ 3) up ψ ∧ ∀ x, ψ x ≠ 0 → ∀ i k, x i k ∈ Set.Icc 0 (side * n)

/-- At every large enough size, the free energy per electron is at least `bound`. The partition
function is the supremum of the sum below over all finite orthonormal sets of states. -/
def Claim (bound : ℝ) : Prop :=
  ∀ᶠ n : ℕ in Filter.atTop, ∀ (m : ℕ) (ψ : Fin m → (Fin (n ^ 3) → Space) → ℝ),
    (∀ a, IsGas n (n ^ 3 / 2) (ψ a)) → (∀ a b, a ≠ b → ∫ x, ψ a x * ψ b x = 0) →
    ∑ a, Real.exp (-energy (coulomb n) (ψ a) / temperature) ≤
      Real.exp (-(n ^ 3 * bound) / temperature)
```

## Numerical facts

These assertions were checked in ball arithmetic. The proof assumes them, as the proposition `Facts` about exact real numbers, with their definitions in the namespace `Numerics`. A body of `...` stands for an array in the certificate.

```python
bits = 128
radius = real(2)
temp = real(0.5)
claimed = -0.8962194

# Sizes: three Gaussian bases, the rank of the exchange kernel, 2^lev steps, NC coarse cells of F fine cells each,
# NW Gaussians below the Coulomb potential, and NZ steps in the fugacity of the free gas.
def m() -> Nat: ...
def ml() -> Nat: ...
def mf() -> Nat: ...
def rank() -> Nat: ...
def lev() -> Nat: ...
def NC() -> Nat: ...
def F() -> Nat: ...
def NW() -> Nat: ...
def NZ() -> Nat: ...
J = 2 ** lev()
NF = NC() * F()

# The test functions of the Percus-Yevick inequality, its mean term, and the logarithm of the fugacity.
def ap(a: Nat) -> Real: ...
def pc(j: Nat, a: Nat) -> Real: ...
def qc(j: Nat, a: Nat) -> Real: ...
def mean(j: Nat) -> Real: ...
def ze(j: Nat) -> Real: ...
# The convolution square roots of the exchange kernel.
def al(a: Nat) -> Real: ...
def lc(j: Nat, r: Nat, a: Nat) -> Real: ...
def vary() -> Nat: ...
# The test functions and fugacities for the free gas.
def ak(a: Nat) -> Real: ...
def kc(j: Nat, a: Nat) -> Real: ...
def zf(j: Nat) -> Real: ...
# The nodes in 1/r = (2/sqrt(pi)) * integral of exp(-t^2 r^2) dt. The first interval has the weight theta.
def tw(k: Nat) -> Real: ...
def theta() -> Real: ...
# The edges of the fine cells in r. The centres and half-widths of the coarse cells in r^2.
def rb(i: Nat) -> Real: ...
def x0(I: Nat) -> Real: ...
def hw(I: Nat) -> Real: ...
def dl(I: Nat) -> Real: ...
# The multipliers of the a priori inequalities. s is 0 for equal spins and 1 for opposite ones.
def J1() -> Nat: ...
def J2() -> Nat: ...
def Q() -> Nat: ...
def NQ() -> Nat: ...
def J0() -> Nat: ...
def n0(s: Nat, i: Nat, k: Nat) -> Real: ...
def n1(s: Nat, i: Nat, k: Nat) -> Real: ...
def ng(b: Nat, j: Nat) -> Real: ...
# The multiplier of the refined a priori inequality, and the lower bound on the pair potential that it uses.
def sigma(j: Nat) -> Real: ...
def JP() -> Nat: ...
def ps(s: Nat, I: Nat, k: Nat) -> Real: ...
@table(F())
def part(k: Nat) -> Real:
    return (k + 1) / F()
def psi(s: Nat, j: Nat, i: Nat) -> Real:
    return 0 if j >= J2() else abs(ps(s, i // F(), j // JP()) + part(i % F()) * (ps(s, i // F() + 1, j // JP()) - ps(s, i // F(), j // JP())))
# That inequality is tight where the potential on an added electron is touch(j).
def touch(j: Nat) -> Real: ...
def f0(j: Nat) -> Real:
    return (1 - exp(-touch(j))) / touch(j)
def f1(j: Nat) -> Real:
    return (f0(j) - exp(-touch(j))) / touch(j)
def ka(j: Nat) -> Real:
    return f1(j) * exp(-touch(j))
def kb(j: Nat) -> Real:
    return f0(j) + f1(j)
@table(J)
def refund(j: Nat) -> Real:
    return 2 * kb(j) * sigma(j)
# A limit on how far a step moves the pair factor.
def move(s: Nat, I: Nat, j: Nat) -> Real: ...

def kap(s: Nat, j: Nat, i: Nat) -> Real:
    return n1(s, i, j // J0()) if j < J1() else (ng(i // Q(), j) if s == 0 and j < J2() and i < NQ() else 0)
def cee(s: Nat, j: Nat, i: Nat) -> Real:
    return n0(s, i, j // J0()) if j < J1() else 2 * kap(s, j, i)

T = al(0)
assert temp <= T and 0 < ml() and 0 < NW() and 0 <= theta() and theta() <= 1 and 0 < tw(0) and rb(0) == 0
assert all(0 < ap(a) for a in range(m())) and all(0 < al(a) for a in range(ml())) and all(0 < ak(a) for a in range(mf()))
assert all(tw(k) <= tw(k + 1) for k in range(NW())) and all(rb(i) <= rb(i + 1) for i in range(NF))

def gi(a: Real) -> Real:
    return sqrt(pi / a) ** 3

# Every kernel is a sum of c(k) exp(-e(k) r^2). These are the exponents and coefficients.
@table(m() * m())
def ep(k: Nat) -> Real:
    return ap(k // m()) * ap(k % m()) / (ap(k // m()) + ap(k % m()))
@table(ml() * ml())
def el(k: Nat) -> Real:
    return al(k // ml()) * al(k % ml()) / (al(k // ml()) + al(k % ml()))
def PP(j: Nat, k: Nat) -> Real:
    return pc(j, k // m()) * pc(j, k % m()) * gi(ap(k // m()) + ap(k % m()))
def PQ(j: Nat, k: Nat) -> Real:
    return pc(j, k // m()) * qc(j, k % m()) * gi(ap(k // m()) + ap(k % m()))
def QQ(j: Nat, k: Nat) -> Real:
    return qc(j, k // m()) * qc(j, k % m()) * gi(ap(k // m()) + ap(k % m()))
@table(J + 1, m() * m())
def GG(j: Nat, k: Nat) -> Real:
    return 0 if j == 0 else GG(j - 1, k) + (PP(j - 1, k) + 2 * PQ(j - 1, k) + QQ(j - 1, k))
@table(J + 1, ml() * ml())
def LL(j: Nat, k: Nat) -> Real:
    return sum(lc(j * vary(), r, k // ml()) * lc(j * vary(), r, k % ml()) * gi(al(k // ml()) + al(k % ml())) for r in range(rank()))
@table(J + 1)
def nu(j: Nat) -> Real:
    return 1 - sum(LL(j, k) for k in range(ml() * ml()))
@table(J)
def iv(j: Nat) -> Real:
    return 1 / min(nu(j), nu(j + 1))
@table(NW())
def ew(k: Nat) -> Real:
    return (tw(k) * tw(k) + tw(k) * tw(k + 1) + tw(k + 1) * tw(k + 1)) / 3
@table(NW())
def WW(k: Nat) -> Real:
    return (theta() if k == 0 else 1) * (2 / sqrt(pi) * (tw(k + 1) - tw(k))) / T

# The path ends at a multiple of the true kernel. If that multiple is 0, Hadamard's inequality drops the exchange.
scale = 1 if nu(J) == 1 else 1 - nu(J)
assert all(0 < nu(j) for j in range(J + 1)) and 0 < scale and all(k == 0 or LL(J, k) == 0 for k in range(ml() * ml()))

# The five kernels of a step: QQ, the mean and change of GG, and the mean and change of LL.
def size(t: Nat) -> Nat:
    return m() * m() if t < 3 else ml() * ml()
def ex(t: Nat, k: Nat) -> Real:
    return ep(k) if t < 3 else el(k)
def coef(j: Nat, t: Nat, k: Nat) -> Real:
    return (QQ(j, k) if t == 0 else (GG(j + 1, k) + GG(j, k)) / 2 if t == 1 else GG(j + 1, k) - GG(j, k) if t == 2
            else (LL(j + 1, k) + LL(j, k)) / 2 if t == 3 else LL(j + 1, k) - LL(j, k))

# Taylor polynomials of degree 5 on the coarse cells, and the enclosures that they give on the fine cells.
def taylor(e: Real, I: Nat, d: Nat) -> Real:
    return exp(-(e * x0(I))) * (-(e * hw(I))) ** d / factorial(d)
def rest(e: Real, I: Nat) -> Real:
    return exp(-(e * x0(I))) * (abs(e * hw(I)) ** 6 / 720 * exp(abs(e * hw(I))))
def pos(i: Nat) -> Real:
    return ((rb(i) ** 2 + rb(i + 1) ** 2) / 2 - x0(i // F())) / hw(i // F())
assert all(0 < hw(i // F()) and abs(pos(i)) + dl(i // F()) <= 1 and rb(i + 1) ** 2 - rb(i) ** 2 <= 2 * dl(i // F()) * hw(i // F())
           for i in range(NF))
@table(NF, 6)
def power(i: Nat, d: Nat) -> Real:
    return pos(i) ** d
most = max(size(0), size(3))
@table(J, 5, most)
def co(j: Nat, t: Nat, k: Nat) -> Real:
    return coef(j, t, k) if k < size(t) else 0
@table(NC(), 5, 7, most)
def tb(I: Nat, t: Nat, d: Nat, k: Nat) -> Real:
    return (taylor(ex(t, k), I, d) if d < 6 else rest(ex(t, k), I)) if k < size(t) else 0
@table(NC(), J, 5, 6)
def tc(I: Nat, j: Nat, t: Nat, d: Nat) -> Real:
    return sum(co(j, t, k) * tb(I, t, d, k) for k in range(size(t)))
@table(NC(), J, 5)
def slope(I: Nat, j: Nat, t: Nat) -> Real:
    return dl(I) * tc(I, j, t, 1)
def big(I: Nat, j: Nat, t: Nat) -> Real:
    return sum(abs(tc(I, j, t, d)) for d in range(6))
@table(NC(), J, 5)
def rad(I: Nat, j: Nat, t: Nat) -> Real:
    return sum(abs(co(j, t, k)) * tb(I, t, 6, k) for k in range(size(t))) + dl(I) * sum(d * abs(tc(I, j, t, d)) for d in range(6))
def val(i: Nat, j: Nat, t: Nat) -> Real:
    I = i // F()
    return tc(I, j, t, 0) + power(i, 1) * (tc(I, j, t, 1) + power(i, 1) * (tc(I, j, t, 2) + power(i, 1) * (
        tc(I, j, t, 3) + power(i, 1) * (tc(I, j, t, 4) + power(i, 1) * tc(I, j, t, 5)))))
# How far exp(gamma) (relatively), QQ exp(gamma) (relative to exp(gamma)) and LL move within a fine cell and a step.
@table(NC(), J)
def re(I: Nat, j: Nat) -> Real:
    return exp(rad(I, j, 1) + (big(I, j, 2) + rad(I, j, 2)) / 2) - 1
@table(NC(), J)
def rc(I: Nat, j: Nat) -> Real:
    return rad(I, j, 0) * (1 + re(I, j)) + big(I, j, 0) * re(I, j)
@table(NC(), J)
def top(I: Nat, j: Nat) -> Real:
    return big(I, j, 4) + rad(I, j, 4)
@table(NC(), J)
def rl(I: Nat, j: Nat) -> Real:
    return rad(I, j, 3) + top(I, j) / 2
# The same for QQ exp(gamma) LL and for the change of LL, apart from their terms that are linear across the cell.
@table(NC(), J)
def rh(I: Nat, j: Nat) -> Real:
    return (big(I, j, 0) * (rl(I, j) - abs(slope(I, j, 3))) + rc(I, j) * rl(I, j) + big(I, j, 3) * (
        big(I, j, 0) * (re(I, j) - abs(slope(I, j, 1))) + rad(I, j, 0) * re(I, j) + (rad(I, j, 0) - abs(slope(I, j, 0)))))
@table(NC(), J)
def rd(I: Nat, j: Nat) -> Real:
    return rad(I, j, 4) - abs(slope(I, j, 4))
def cap(s: Nat, i: Nat, j: Nat) -> Real:
    return (1 - re(i // F(), j)) * exp(-psi(s, j, i))
def back(s: Nat, i: Nat, j: Nat) -> Real:
    return refund(j) * psi(s, j, i)

# One step for the pair factor g exp(-gamma) on one fine cell. A step that fails gives -1, and so do all later ones.
def edge(u: Real, a: Real, b: Real) -> Real:
    return (u * (b + a) + abs(u * (b - a))) / 2
def need(u0: Real, u1: Real, u2: Real, a: Real, b: Real, c: Real) -> Real:
    return max(edge(u0 * a + u1, b, c) + u2 * a, edge(u0 * c + u1, b, c) + u2 * c)
def direct(s: Nat, i: Nat, j: Nat, f: Real, E: Real, g: Real) -> Real:
    I = i // F()
    r = re(I, j) * E + move(s, I, j)
    return f * (E - g) + abs(f) * r + rad(I, j, 0) * (abs(E - g) + r) + back(s, i, j) * (move(s, I, j) - g)
def equal(i: Nat, j: Nat, g: Real) -> Real:
    I = i // F()
    E = exp(val(i, j, 1))
    low = E * cap(0, i, j)
    g0 = min(g, low)
    f = val(i, j, 0)
    l = val(i, j, 3)
    k = kap(0, j, i)
    c = cee(0, j, i)
    h = f * l * E / 2 - g0 * val(i, j, 4)
    v = ((k + abs(k) * re(I, j) + rh(I, j) / 2) * E + g0 * rd(I, j) + move(0, I, j) * top(I, j)
         + abs((f * slope(I, j, 3) + l * (f * slope(I, j, 1) + slope(I, j, 0))) * E / 2 - g0 * slope(I, j, 4)))
    D = (need((c - 2 * k) * (E * (1 - re(I, j))), v + h, v - h, 1 / (1 + l + rl(I, j)), 1 / (1 - l + rl(I, j)), iv(j))
         + direct(0, i, j, f, E, g0))
    return min(g0 - D, low) if 0 < g0 and abs(D) <= move(0, I, j) and c <= k and c <= 2 * k else -1
def opposite(i: Nat, j: Nat, g: Real) -> Real:
    I = i // F()
    E = exp(val(i, j, 1))
    low = E * cap(1, i, j)
    g0 = min(g, low)
    k = kap(1, j, i)
    c = cee(1, j, i)
    D = (c + abs(c) * re(I, j)) * E + direct(1, i, j, val(i, j, 0), E, g0)
    return min(g0 - D, low) if 0 < g0 and abs(D) <= move(1, I, j) and c <= k and c <= 2 * k else -1
# This applies the steps from j 2^d up to (j + 1) 2^d.
def run(s: Nat, i: Nat, d: Nat, j: Nat, g: Real) -> Real:
    return (equal(i, j, g) if s == 0 else opposite(i, j, g)) if d == 0 else run(s, i, d - 1, 2 * j + 1, run(s, i, d - 1, 2 * j, g))

# Beyond the last cell, the widest Gaussian of the potential pays for everything.
X = rb(NF) ** 2
eta = WW(0) * exp(-(ew(0) * X))
def far(j: Nat, t: Nat) -> Real:
    return sum(abs(coef(j, t, k)) * exp(-(ex(t, k) * X)) for k in range(size(t)))
assert eta <= 1 and all(t == 3 or (t == 4 and vary() == 0) or ew(0) <= ex(t, k) for t in range(5) for k in range(size(t)))
assert all(far(j, 2) + 4 * far(j, 0) + 2 * (2 * far(j, 0) + far(j, 4)) * iv(j) <= eta / J for j in range(J))

# The fugacity and the pressure along the path.
@table(NF)
def shell(i: Nat) -> Real:
    return 4 * pi / 3 * (rb(i + 1) ** 3 - rb(i) ** 3)
@table(J)
def Sk(j: Nat) -> Real:
    return sum(kap(0, j, i) * shell(i) for i in range(NF)) + sum(kap(1, j, i) * shell(i) for i in range(NF))
def Sc(j: Nat) -> Real:
    return sum(cee(0, j, i) * shell(i) for i in range(NF)) + sum(cee(1, j, i) * shell(i) for i in range(NF))
@table(J)
def drift(j: Nat) -> Real:
    return ze(j + 1) - ze(j) + sum(PP(j, k) for k in range(m() * m())) / 2 - mean(j) * (
        sum(pc(j, a) * gi(ap(a)) for a in range(m())) + sum(qc(j, a) * gi(ap(a)) for a in range(m()))
    ) + ka(j) * exp(max(ze(j), ze(j + 1))) * sigma(j) * (
        sum(psi(0, j, i) * shell(i) for i in range(NF)) + sum(psi(1, j, i) * shell(i) for i in range(NF)))
assert all(drift(j) <= exp(ze(j)) * Sk(j) and drift(j) <= exp(ze(j + 1)) * Sk(j) for j in range(J))
assert all(0 <= sigma(j) and (sigma(j) == 0 or drift(j) + sigma(j) <= 0 and J1() <= j) for j in range(J))
assert all(0 < touch(j) for j in range(J))
def gain(j: Nat) -> Real:
    return mean(j) ** 2 / 2 + exp(max(ze(j), ze(j + 1))) ** 2 * (2 * Sk(j) - Sc(j))

# The pressure of the free gas at the start of the path, by Thomson's principle.
def zz(j: Nat) -> Real:
    return zf(j) * exp(ze(0))
nl = ml() * ml()
def em(k: Nat) -> Real:
    return ak(k // nl) * el(k % nl) / (ak(k // nl) + el(k % nl))
def KL(j: Nat, k: Nat) -> Real:
    return kc(j, k // nl) * LL(0, k % nl) * gi(ak(k // nl) + el(k % nl))
def free(j: Nat) -> Real:
    n = mf() * nl
    two = 2 * sum(KL(j, k) for k in range(n)) - sum(
        kc(j, k // mf()) * kc(j, k % mf()) * gi(ak(k // mf()) + ak(k % mf())) for k in range(mf() * mf()))
    three = sum(kc(j, k // n) * KL(j, k % n) * gi(ak(k // n) + em(k % n)) for k in range(mf() * n))
    return 2 * (zz(j + 1) - zz(j) - two * (zz(j + 1) ** 2 - zz(j) ** 2) / 2 + three * (zz(j + 1) ** 3 - zz(j) ** 3) / 3)
assert zf(0) == 0 and zf(NZ()) == 1 and all(zf(j) <= zf(j + 1) for j in range(NZ()))
# Or, if the kernel is one Gaussian, by a Riemann sum for the ideal Fermi gas, with momenta unit() times the cells' radii.
def unit() -> Real: ...
def p0() -> Real: ...
peak = exp(ze(0)) * (LL(0, 0) * gi(el(0)))
width = pi ** 2 / el(0) * unit() ** 2
assert (unit() == 0 and sum(free(j) for j in range(NZ())) <= p0()) or (
    0 < unit() and 0 < LL(0, 0) and ml() == 1 and 2 * (exp(ze(0)) * (1 - LL(0, 0)) + unit() ** 3 * (
        sum(log(1 + peak * exp(-(width * rb(i) ** 2))) * shell(i) for i in range(NF)) + peak * exp(-(width / 2 * X)) * gi(width / 2))) < p0())

pressure = p0() + sum(gain(j) for j in range(J))
cell = 4 * pi / 3 * radius ** 3
def offset(a: Real) -> Real:
    return a / sqrt(pi) + pi / (2 * a ** 2 * cell)
assert claimed < show(-(T * (pressure * cell - ze(J) + log(gi(2 * pi ** 2 / T) / scale))
                        + (theta() * offset(tw(0)) + (1 - theta()) * offset(tw(1)))))

# At the end of the path, the pair potential is below the sum of the Gaussians WW on every fine cell.
def ef(k: Nat) -> Real:
    return ep(k) if k < m() * m() else ew(k - m() * m())
def cf(k: Nat) -> Real:
    return GG(J, k) if k < m() * m() else -WW(k - m() * m())
@table(NC(), 6)
def tf(I: Nat, d: Nat) -> Real:
    return sum(cf(k) * taylor(ef(k), I, d) for k in range(m() * m() + NW()))
@table(NC())
def radf(I: Nat) -> Real:
    return sum(abs(cf(k)) * rest(ef(k), I) for k in range(m() * m() + NW())) + dl(I) * sum(d * abs(tf(I, d)) for d in range(6))
assert all(exp(sum(tf(i // F(), d) * power(i, d) for d in range(6)) + radf(i // F())) <= run(s, i, lev(), 0, 1)
           for i in range(NF) for s in range(2))
```

The certificate's arrays, by value or by size: vary = 1; m = 12; ml = 11; rank = 2; lev = 13; NC = 194; F = 128; NW = 4937; ap: 12; pc: 8192 × 12; qc: 8192 × 12; al: 11; lc: 8193 × 2 × 11; tw: 4938; theta = 1.4778051842486385e-06; rb: 24833; x0: 194; hw: 194; dl: 194; ze: 8193; mean: 8192; kc: 24 × 12; p0 = 0.031296885120863274; mf = 12; NZ = 24; ak: 12; zf: 25; J0 = 64; J1 = 256; J2 = 3820; Q = 4; NQ = 14896; sigma: 8192; touch: 8192; JP = 4; ps: 2 × 195 × 2048; unit = 0.0; n0: 2 × 24832 × 4; n1: 2 × 24832 × 4; ng: 3725 × 3820; move: 2 × 194 × 8192.

The calls to `show` printed:

```text
[-0.8962193305176053234633786 +/- 4.14e-26]
```

## Proof

Comments that start with `-->` or `/->` are Lean's own output: what is new in the first goal and its hypotheses before the next tactic, apart from very long entries. In them, … is a subterm that hasn't changed since that goal or hypothesis was last shown.

```lean
/-! ## Bounded measurable functions and positive definite kernels -/
noncomputable section
namespace HEG
open Real Filter Topology Matrix

section
variable {α β γ : Type} [MeasurableSpace α] [MeasurableSpace β] [MeasurableSpace γ]

structure BM (f : α → ℝ) : Prop where
  m : Measurable f
  b : ∃ C, ∀ x, |f x| ≤ C

def BK (K : α → α → ℝ) : Prop := BM fun p : α × α => K p.1 p.2

variable {f g : α → ℝ}
lemma BM.const (c : ℝ) : BM fun _ : α => c := ⟨measurable_const, |c|, fun _ => le_rfl⟩
lemma BM.add (hf : BM f) (hg : BM g) : BM fun x => f x + g x := by
  obtain ⟨a, ha⟩ := hf.b; obtain ⟨b, hb⟩ := hg.b
  exact ⟨hf.m.add hg.m, a + b, fun x => (abs_add_le _ _).trans (add_le_add (ha x) (hb x))⟩
lemma BM.mul (hf : BM f) (hg : BM g) : BM fun x => f x * g x := by
  obtain ⟨a, ha⟩ := hf.b; obtain ⟨b, hb⟩ := hg.b
  refine ⟨hf.m.mul hg.m, a * b, fun x => ?_⟩
  rw [abs_mul]; exact mul_le_mul (ha x) (hb x) (abs_nonneg _) ((abs_nonneg _).trans (ha x))
lemma BM.cont (hf : BM f) {φ : ℝ → ℝ} (h : Continuous φ) : BM fun x => φ (f x) := by
  obtain ⟨a, ha⟩ := hf.b
  --> a : ℝ;  ha : ∀ (x : α), |f x| ≤ a
  obtain ⟨C, hC⟩ := (isCompact_Icc (a := -a) (b := a)).exists_bound_of_continuousOn h.continuousOn
  --> C : ℝ;  hC : ∀ x ∈ Set.Icc (-a) a, ‖φ x‖ ≤ C
  exact ⟨h.measurable.comp hf.m, C, fun x => hC _ (abs_le.1 (ha x))⟩
lemma BM.neg (hf : BM f) : BM fun x => -f x := hf.cont continuous_neg
lemma BM.abs (hf : BM f) : BM fun x => |f x| := hf.cont continuous_abs
lemma BM.exp (hf : BM f) : BM fun x => Real.exp (f x) := hf.cont continuous_exp
lemma BM.pow {n : ℕ} (hf : BM f) : BM fun x => f x ^ n := hf.cont (continuous_pow n)
lemma BM.div {c : ℝ} (hf : BM f) : BM fun x => f x / c := hf.mul (.const c⁻¹)
lemma BM.sub (hf : BM f) (hg : BM g) : BM fun x => f x - g x := hf.add hg.neg
lemma BM.inv (hf : BM f) {ε : ℝ} (h0 : 0 < ε) (h : ∀ x, ε ≤ f x) : BM fun x => (f x)⁻¹ :=
  ⟨hf.m.inv, ε⁻¹, fun x => by rw [abs_inv]; /-> ⊢ |f x|⁻¹ ≤ ε⁻¹ -/ exact inv_anti₀ h0 ((h x).trans (le_abs_self _))⟩
lemma BM.log (hf : BM f) {ε : ℝ} (h0 : 0 < ε) (h : ∀ x, ε ≤ f x) : BM fun x => Real.log (f x) := by
  have := hf.cont (φ := fun t => Real.log (max ε t))
    (Continuous.log (by fun_prop) fun t => (lt_max_of_lt_left h0).ne')
  --> this : BM fun x => Real.log (max ε (f x))
  simpa [h] using this
lemma BM.sum {ι : Type} {s : Finset ι} {f : ι → α → ℝ} (h : ∀ i ∈ s, BM fun x => f i x) :
    BM fun x => ∑ i ∈ s, f i x := by
  simpa only [Finset.sum_fn] using Finset.sum_induction f BM (fun _ _ => .add) (.const 0) h
lemma BM.prod {ι : Type} {s : Finset ι} {f : ι → α → ℝ} (h : ∀ i ∈ s, BM fun x => f i x) :
    BM fun x => ∏ i ∈ s, f i x := by
  simpa only [Finset.prod_fn] using Finset.prod_induction f BM (fun _ _ => .mul) (.const 1) h
lemma BM.ite {p : Prop} [Decidable p] (hf : BM f) (hg : BM g) :
    BM fun x => if p then f x else g x := by split_ifs <;> assumption
lemma BM.ite' {p : α → Prop} [DecidablePred p] (hp : MeasurableSet {x | p x}) (hf : BM f) (hg : BM g) :
    BM fun x => if p x then f x else g x := by
  obtain ⟨a, ha⟩ := hf.b; obtain ⟨b, hb⟩ := hg.b
  --> a : ℝ;  ha : ∀ (x : α), |f x| ≤ a;  b : ℝ;  hb : ∀ (x : α), |g x| ≤ b
  refine ⟨hf.m.ite hp hg.m, max a b, fun x => ?_⟩
  --> x : α  ⊢ |if p x then f x else g x| ≤ max a b
  split_ifs <;> simp [ha, hb]
lemma BM.comp (hf : BM f) {u : β → α} (hu : Measurable u) : BM fun x => f (u x) :=
  ⟨hf.m.comp hu, hf.b.imp fun _ h _ => h _⟩
lemma BK.comp {K : α → α → ℝ} (h : BK K) {u v : β → α} (hu : Measurable u) (hv : Measurable v) :
    BM fun x => K (u x) (v x) := BM.comp h (hu.prodMk hv)
lemma abs_int_le {μ : Measure α} [IsFiniteMeasure μ] {C : ℝ} (h : ∀ x, |f x| ≤ C) :
    |∫ x, f x ∂μ| ≤ C * μ.real Set.univ := norm_integral_le_of_norm_le_const (f := f) (ae_of_all _ h)
lemma BM.integral {μ : Measure β} [IsFiniteMeasure μ] {f : α → β → ℝ}
    (h : BM fun p : α × β => f p.1 p.2) : BM fun x => ∫ y, f x y ∂μ := by
  obtain ⟨a, ha⟩ := h.b
  exact ⟨h.m.stronglyMeasurable.integral_prod_right'.measurable, _, fun x => abs_int_le fun y => ha (x, y)⟩
lemma BM.int {μ : Measure α} [IsFiniteMeasure μ] (hf : BM f) : Integrable f μ := by
  obtain ⟨a, ha⟩ := hf.b
  exact .of_bound hf.m.aestronglyMeasurable a (ae_of_all _ ha)

@[fun_prop] lemma meas_cons {N : ℕ} {u : β → α} {X : β → Fin N → α} (hu : Measurable u)
    (hX : Measurable X) : Measurable fun b => vecCons (u b) (X b) := by
  refine measurable_pi_iff.2 fun i => ?_
  induction i using Fin.cases <;> simp only [cons_val_zero, cons_val_succ] <;> fun_prop
end

syntax "bm1" "[" term,* "]" : tactic
macro_rules
  | `(tactic| bm1 []) => `(tactic| fail)
  | `(tactic| bm1 [$t]) => `(tactic| with_reducible apply $t)
  | `(tactic| bm1 [$t, $ts,*]) => `(tactic| first | with_reducible apply $t | bm1 [$ts,*])
macro "bm" "[" ts:term,* "]" : tactic => `(tactic| (repeat' (first
  | with_reducible (first
    | assumption | exact BM.const _ | apply BM.int | apply BM.add | apply BM.sub | apply BM.mul
    | apply BM.neg | apply BM.exp | apply BM.pow | apply BM.div | apply BM.abs | apply BM.ite
    | apply BM.sum | apply BM.prod | apply BM.integral | intro _)
  | bm1 [$ts,*]
  | ((with_reducible show Measurable _); fun_prop))))

section
variable {Ω : Type}

def PD (K : Ω → Ω → ℝ) : Prop :=
  ∀ (ι : Type) [Fintype ι] (X : ι → Ω), (of fun i j => K (X i) (X j)).PosSemidef

variable {K K' : Ω → Ω → ℝ}
lemma PD.symm (h : PD K) (x y : Ω) : K x y = K y x := by
  simpa using (h (Fin 2) ![x, y]).1.apply 1 0
lemma PD.quad (h : PD K) {ι : Type} [Fintype ι] (X : ι → Ω) (c : ι → ℝ) :
    0 ≤ ∑ i, ∑ j, c i * (K (X i) (X j) * c j) := by
  simpa [dotProduct, mulVec, Finset.mul_sum] using (h ι X).dotProduct_mulVec_nonneg c
lemma PD.diag (h : PD K) (x : Ω) : 0 ≤ K x x := by simpa using h.quad ![x] 1
lemma PD.sq (h : PD K) (x y : Ω) : K x y ^ 2 ≤ K x x * K y y := by
  simpa [det_fin_two, h.symm y x, _root_.sq] using (h (Fin 2) ![x, y]).det_nonneg
lemma PD.abs (h : PD K) (x y : Ω) : |K x y| ≤ (K x x + K y y) / 2 :=
  abs_le_of_sq_le_sq (by nlinarith [h.sq x y, sq_nonneg (K x x - K y y)]) (by linarith [h.diag x, h.diag y])
lemma PD.add (h : PD K) (h' : PD K') : PD fun x y => K x y + K' x y :=
  fun ι _ X => (h ι X).add (h' ι X)
lemma PD.mul (h : PD K) (h' : PD K') : PD fun x y => K x y * K' x y :=
  fun ι _ X => (h ι X).hadamard (h' ι X)
lemma PD.smul (h : PD K) {c : ℝ} (hc : 0 ≤ c) : PD fun x y => c * K x y :=
  fun ι _ X => (h ι X).smul hc
lemma PD.inner {H : Type} [NormedAddCommGroup H] [InnerProductSpace ℝ H] (p : Ω → H) :
    PD fun x y => Inner.inner ℝ (p x) (p y) := fun _ _ X => posSemidef_gram ℝ fun i => p (X i)
lemma PD.comp (h : PD K) {Ω' : Type} (f : Ω' → Ω) : PD fun x y => K (f x) (f y) :=
  fun ι _ X => h ι (f ∘ X)

variable [MeasurableSpace Ω] (μ : Measure Ω) [IsFiniteMeasure μ] {N : ℕ}

abbrev pw (N : ℕ) : Measure (Fin N → Ω) := Measure.pi fun _ => μ

lemma int_cons {F : (Fin (N + 1) → Ω) → ℝ} (h : BM F) :
    ∫ X, F X ∂pw μ (N + 1) = ∫ X, ∫ x, F (vecCons x X) ∂μ ∂pw μ N := by
  rw [← ((measurePreserving_piFinSuccAbove (fun _ : Fin (N + 1) => μ) 0).symm).integral_comp',
    integral_prod_symm _ (h.comp (MeasurableEquiv.measurable _)).int]
  --> ⊢ (∫ (y : Fin N → Ω), ∫ (x : Ω), F ((MeasurableEquiv.piFinSuccAbove (fun x => Ω) 0).symm (x, y)) ∂μ ∂Measure.pi fun j => μ) = …
  simp [Fin.consEquiv, vecCons]

lemma int_perm (F : (Fin N → Ω) → ℝ) (σ : Equiv.Perm (Fin N)) :
    ∫ X, F (X ∘ σ) ∂pw μ N = ∫ X, F X ∂pw μ N :=
  ((measurePreserving_piCongrLeft (fun _ : Fin N => μ) σ).symm).integral_comp' F

lemma int_one (F : Fin (N + 1) → (Fin (N + 1) → Ω) → ℝ) (h : ∀ i, BM (F i))
    (hs : ∀ (σ : Equiv.Perm _) i X, F i (X ∘ σ) = F (σ i) X) :
    ∫ X, ∑ i, F i X ∂pw μ (N + 1) = (N + 1) * ∫ X, ∫ x, F 0 (vecCons x X) ∂μ ∂pw μ N := by
  have this (i) : ∫ X, F i X ∂pw μ (N + 1) = ∫ X, ∫ x, F 0 (vecCons x X) ∂μ ∂pw μ N := by
    rw [← int_cons μ (h 0), ← int_perm μ (F 0) (Equiv.swap 0 i)]; /-> ⊢ … = ∫ (X : Fin (N + 1) → Ω), F 0 (X ∘ ⇑(Equiv.swap 0 i)) ∂pw μ (N + 1) -/ simp [hs]
  rw [integral_finsetSum _ fun i _ => (h i).int]; /-> ⊢ ∑ i, ∫ (a : Fin (N + 1) → Ω), F i a ∂pw μ (N + 1) = … -/ simp [this]

lemma int_two (F : Fin (N + 2) → Fin (N + 2) → (Fin (N + 2) → Ω) → ℝ) (h : ∀ i j, BM (F i j))
    (hs : ∀ (σ : Equiv.Perm _) i j X, F i j (X ∘ σ) = F (σ i) (σ j) X) :
    ∫ X, ∑ i, ∑ j, (if i = j then 0 else F i j X) ∂pw μ (N + 2) =
      (N + 2) * (N + 1) * ∫ X, ∫ y, ∫ x, F 0 1 (vecCons x (vecCons y X)) ∂μ ∂μ ∂pw μ N := by
  have e := int_cons μ (h 0 1)
  --> e : ∫ (X : Fin (N + 1 + 1) → Ω), F 0 1 X ∂pw μ (N + 1 + 1) = ∫ (X : Fin (N + 1) → Ω), ∫ (x : Ω), F 0 1 (vecCons x X) ∂μ ∂pw μ (N + 1)
  rw [int_cons μ (F := fun X => ∫ x, F 0 1 (vecCons x X) ∂μ) (by bm [(h 0 1).comp])] at e
  --> e : … = ∫ (X : Fin N → Ω), ∫ (x : Ω), ∫ (x_1 : Ω), F 0 1 (vecCons x_1 (vecCons x X)) ∂μ ∂μ ∂pw μ N
  rw [← e]; clear e
  --> ⊢ … = (↑N + 2) * (↑N + 1) * ∫ (X : Fin (N + 1 + 1) → Ω), F 0 1 X ∂pw μ (N + 1 + 1)
  obtain ⟨v, hv⟩ : ∃ v, ∫ X, F 0 1 X ∂pw μ (N + 2) = v := ⟨_, rfl⟩
  have this (i j) : ∫ X, (if i = j then 0 else F i j X) ∂pw μ (N + 2) = v - if i = j then v else 0 := by
    split_ifs with hij
    --> hij : i = j  ⊢ ∫ (X : Fin (N + 2) → Ω), 0 ∂pw μ (N + 2) = v - v
    · simp
    --> hij : ¬i = j  ⊢ ∫ (X : Fin (N + 2) → Ω), F i j X ∂pw μ (N + 2) = v - 0
    have h1 : (0 : Fin (N + 2)) ≠ Equiv.swap 0 i j := by
      rw [Ne, eq_comm, Equiv.swap_apply_eq_iff]; /-> ⊢ ¬j = (Equiv.swap 0 i) 0 -/ simpa [eq_comm] using hij
    rw [← hv, ← int_perm μ (F 0 1) (Equiv.swap 0 i * Equiv.swap 1 (Equiv.swap 0 i j))]
    --> ⊢ … = ∫ (X : Fin (N + 2) → Ω), F 0 1 (X ∘ ⇑(Equiv.swap 0 i * Equiv.swap 1 ((Equiv.swap 0 i) j))) ∂pw μ (N + 2) - 0
    simp only [hs]
    --> ⊢ … = ∫ (X : Fin (N + 2) → Ω), F (… 0) ((Equiv.swap 0 i * Equiv.swap 1 ((Equiv.swap 0 i) j)) 1) X ∂pw μ (N + 2) - 0
    simp [Equiv.swap_apply_of_ne_of_ne (Fin.zero_ne_one) h1]
  have h2 (i) : ∫ X, ∑ j, (if i = j then 0 else F i j X) ∂pw μ (N + 2) = (N + 1) * v := by
    rw [integral_finsetSum _ (by bm [h])]; simp [this]; /-> ⊢ (↑N + 2) * v - v = (↑N + 1) * v -/ ring
  rw [integral_finsetSum _ (by bm [h]), hv]; simp [h2]; /-> ⊢ (↑N + 2) * ((↑N + 1) * v) = (↑N + 2) * (↑N + 1) * v -/ ring

lemma PD.integral (h : PD K) (hb : BK K) : 0 ≤ ∫ x, ∫ y, K x y ∂μ ∂μ := by
  rcases eq_zero_or_neZero μ with rfl | h0
  --> ⊢ 0 ≤ ∫ (x : Ω), ∫ (y : Ω), K x y ∂0 ∂0
  · simp
  --> h0 : NeZero μ
  obtain ⟨C, hC⟩ := hb.b
  --> C : ℝ;  hC : ∀ (x : Ω × Ω), |K x.1 x.2| ≤ C
  have hm : 0 < μ.real Set.univ := measureReal_univ_pos
  have hu (N) : (pw μ N).real Set.univ = μ.real Set.univ ^ N := by simp [Measure.real, Measure.pi_univ]
  have key (N : ℕ) : -C * μ.real Set.univ ^ 2 ≤ (N + 1) * ∫ x, ∫ y, K x y ∂μ ∂μ := by
    have e := int_two μ (N := N) (fun i j X => K (X j) (X i)) (by bm [hb.comp]) (fun _ _ _ _ => rfl)
    --> e : ∫ (X : Fin (N + 2) → Ω), ∑ i, ∑ j, if i = j then 0 else K (X j) (X i) ∂pw μ (N + 2) = (↑N + 2) * (↑N + 1) * ∫ (X : Fin N → Ω), ∫ (y : Ω), ∫ (x : Ω), K (vecCons x (vecCons y X) 1) (vecCons x (vecCons y X) 0) ∂μ ∂μ ∂pw μ N
    have : ∫ X, -((N + 2) * C) ∂pw μ (N + 2) ≤ _ := (integral_mono (by bm []) (by bm [hb.comp]) fun X => by
      --> X : Fin (N + 2) → Ω  ⊢ -((↑N + 2) * C) ≤ ∑ i, ∑ j, if i = j then 0 else K (X j) (X i)
      have h1 := h.quad X 1
      --> h1 : 0 ≤ ∑ i, ∑ j, 1 i * (K (X i) (X j) * 1 j)
      have h2 : ∑ i, ∑ j, K (X i) (X j) ≤ ∑ i, ∑ j, ((if i = j then 0 else K (X j) (X i)) + if i = j then C else 0) := by
        gcongr with i _ j _
        --> i : Fin (N + 2);  a✝¹ : i ∈ Finset.univ;  j : Fin (N + 2);  a✝ : j ∈ Finset.univ
        --> ⊢ K (X i) (X j) ≤ (if i = j then 0 else K (X j) (X i)) + if i = j then C else 0
        split_ifs
        --> h✝ : i = j  ⊢ K (X i) (X j) ≤ 0 + C
        · simpa using (le_abs_self _).trans (hC (X i, X j))
        --> h✝ : ¬i = j  ⊢ K (X i) (X j) ≤ K (X j) (X i) + 0
        · simp [h.symm (X i)]
      simp [Finset.sum_add_distrib] at h1 h2 ⊢
      --> h1 : 0 ≤ ∑ x, ∑ x_1, K (X x) (X x_1)
      --> h2 : ∑ i, ∑ j, K (X i) (X j) ≤ (∑ x, ∑ x_1, if x = x_1 then 0 else K (X x_1) (X x)) + (↑N + 2) * C
      linarith).trans e.le
    --> this : ∫ (X : Fin (N + 2) → Ω), -((↑N + 2) * C) ∂pw μ (N + 2) ≤ (↑N + 2) * (↑N + 1) * ∫ (X : Fin N → Ω), ∫ (y : Ω), ∫ (x : Ω), K (vecCons x (vecCons y X) 1) (vecCons x (vecCons y X) 0) ∂μ ∂μ ∂pw μ N
    simp only [cons_val_zero, cons_val_one, integral_const, hu, smul_eq_mul] at this
    --> this : μ.real Set.univ ^ (N + 2) * -((↑N + 2) * C) ≤ (↑N + 2) * (↑N + 1) * (μ.real Set.univ ^ N * ∫ (y : Ω), ∫ (x : Ω), K y x ∂μ ∂μ)
    refine le_of_mul_le_mul_left ?_ (show 0 < (N + 2) * μ.real Set.univ ^ N by positivity)
    --> ⊢ (↑N + 2) * μ.real Set.univ ^ N * (-C * μ.real Set.univ ^ 2) ≤ (↑N + 2) * μ.real Set.univ ^ N * ((↑N + 1) * ∫ (x : Ω), ∫ (y : Ω), K x y ∂μ ∂μ)
    linear_combination this
  by_contra! hn
  --> hn : ∫ (x : Ω), ∫ (y : Ω), K x y ∂μ ∂μ < 0  ⊢ False
  obtain ⟨N, hN⟩ := exists_nat_gt (-C * μ.real Set.univ ^ 2 / ∫ x, ∫ y, K x y ∂μ ∂μ)
  --> N : ℕ;  hN : -C * μ.real Set.univ ^ 2 / ∫ (x : Ω), ∫ (y : Ω), K x y ∂μ ∂μ < ↑N
  rw [div_lt_iff_of_neg hn] at hN
  --> hN : ↑N * ∫ (x : Ω), ∫ (y : Ω), K x y ∂μ ∂μ < -C * μ.real Set.univ ^ 2
  linarith [key N]
end
end HEG
end

/-! ## Classical gases whose weight is a determinant times a pair Boltzmann factor -/
noncomputable section
namespace HEG
open Real Filter Topology Matrix

lemma det_border {n κ ι : Type} [Fintype n] [Fintype κ] [Fintype ι] [DecidableEq n] [DecidableEq κ]
    [DecidableEq ι] (M : Matrix n n ℝ) (f : κ → n) (g : ι → n) (hb : (Sum.elim f g).Bijective)
    (A : Matrix ι ι ℝ) (hA : A.det ≠ 0) (h : ∀ i j, M (g i) (g j) = A i j) :
    M.det = A.det * (of fun a b => M (f a) (f b) -
      (fun j => M (f a) (g j)) ⬝ᵥ A⁻¹ *ᵥ fun i => M (g i) (f b)).det := by
  have := invertibleOfIsUnitDet A hA.isUnit
  --> this : Invertible A
  have e : M.submatrix (Equiv.ofBijective _ hb) (Equiv.ofBijective _ hb) =
      fromBlocks (M.submatrix f f) (M.submatrix f g) (M.submatrix g f) A := by
    ext (i | i) (j | j) <;> simp [h]
  --> e : M.submatrix ⇑(Equiv.ofBijective (f ⊕ᵥ g) hb) ⇑(Equiv.ofBijective (f ⊕ᵥ g) hb) = fromBlocks (M.submatrix f f) (M.submatrix f g) (M.submatrix g f) A
  rw [← det_submatrix_equiv_self (Equiv.ofBijective _ hb), e, det_fromBlocks₂₂, invOf_eq_nonsing_inv,
    Matrix.mul_assoc]
  --> ⊢ A.det * (M.submatrix f f - M.submatrix f g * (A⁻¹ * M.submatrix g f)).det = …
  rfl

lemma det_border1 {N : ℕ} (M : Matrix (Fin (N + 1)) (Fin (N + 1)) ℝ) (A : Matrix (Fin N) (Fin N) ℝ)
    (hA : A.det ≠ 0) (h : ∀ i j, M i.succ j.succ = A i j) :
    M.det = A.det * (M 0 0 - (fun j => M 0 j.succ) ⬝ᵥ A⁻¹ *ᵥ fun i => M i.succ 0) := by
  rw [det_border M ![0] Fin.succ ?_ A hA h, det_fin_one]; /-> ⊢ A.det * of (fun a b => M (![0] a) (![0] b) - (fun j => M (![0] a) j.succ) ⬝ᵥ A⁻¹ *ᵥ fun i => M i.succ (![0] b)) 0 0 = … -/ rfl
  --> ⊢ Function.Bijective (![0] ⊕ᵥ Fin.succ)
  refine (Fintype.bijective_iff_surjective_and_card _).2 ⟨fun i => ?_, by simp [add_comm]⟩
  --> i : Fin (N + 1)  ⊢ ∃ a, (![0] ⊕ᵥ Fin.succ) a = i
  exact Fin.cases ⟨.inl 0, rfl⟩ (fun i => ⟨.inr i, rfl⟩) i

variable {Ω α : Type} [MeasurableSpace Ω] [MeasurableSpace α] {N : ℕ}

section
variable (L w : Ω → Ω → ℝ) (X : Fin N → Ω)
def mat : Matrix (Fin N) (Fin N) ℝ := of fun i j => if i = j then 1 else L (X i) (X j)
def en : ℝ := ∑ i, ∑ j, if i = j then 0 else w (X i) (X j)
def jas : ℝ := exp (-en w X / 2)
def wt : ℝ := (mat L X).det * jas w X
def qf (f g : Ω → ℝ) : ℝ := (fun i => f (X i)) ⬝ᵥ (mat L X)⁻¹ *ᵥ fun i => g (X i)
def sch (x y : Ω) : ℝ := qf L X (L x) (L y)
def uu (x : Ω) : ℝ := exp (-∑ i, w x (X i))
/-- The Papangelou intensity: the factor by which a further particle changes the weight. -/
def pap (x : Ω) : ℝ := uu w X x * (1 - sch L X x x)
def two (x y : Ω) (a b : ℝ) : ℝ := uu w X x * uu w X y *
  (a * ((1 - sch L X x x) * (1 - sch L X y y) - (L x y - sch L X x y) ^ 2) + b * (L x y - sch L X x y))

structure OK (ν : ℝ) : Prop where
  pd : PD L
  bL : BK L
  ν0 : 0 < ν
  dg : ∀ x, L x x = 1 - ν
  bw : BK w
  ws : ∀ x y, w x y = w y x
  w0 : ∀ x y, 0 ≤ w x y

lemma mat_perm (σ : Equiv.Perm (Fin N)) : mat L (X ∘ σ) = (mat L X).submatrix σ σ := by
  ext i j; /-> i j : Fin N  ⊢ mat L (X ∘ ⇑σ) i j = (mat L X).submatrix (⇑σ) (⇑σ) i j -/ simp [mat]
lemma en_perm (σ : Equiv.Perm (Fin N)) : en w (X ∘ σ) = en w X :=
  Fintype.sum_equiv σ _ _ fun i => Fintype.sum_equiv σ _ _ fun j => by simp
lemma jas_perm (σ : Equiv.Perm (Fin N)) : jas w (X ∘ σ) = jas w X := by simp only [jas, en_perm]
lemma wt_perm (σ : Equiv.Perm (Fin N)) : wt L w (X ∘ σ) = wt L w X := by
  simp only [wt, mat_perm, jas_perm, det_submatrix_equiv_self]
lemma qf_eq (f g : Ω → ℝ) : qf L X f g = ∑ i, ∑ j, (mat L X)⁻¹ i j * (f (X i) * g (X j)) := by
  simp only [qf, dotProduct, mulVec, Finset.mul_sum, mul_left_comm]
lemma pap_perm (σ : Equiv.Perm (Fin N)) (x : Ω) : pap L w (X ∘ σ) x = pap L w X x := by
  simp only [pap, uu, sch, qf_eq, mat_perm, inv_submatrix_equiv]
  --> ⊢ rexp (-∑ i, w x ((X ∘ ⇑σ) i)) * (1 - ∑ x_1, ∑ x_2, (mat L X)⁻¹.submatrix (⇑σ) (⇑σ) x_1 x_2 * (L x ((X ∘ ⇑σ) x_1) * L x ((X ∘ ⇑σ) x_2))) = rexp (-∑ i, w x (X i)) * (1 - ∑ i, ∑ j, (mat L X)⁻¹ i j * (L x (X i) * L x (X j)))
  congr 2
  --> ⊢ -∑ i, w x ((X ∘ ⇑σ) i) = -∑ i, w x (X i)
  · congr 1; /-> ⊢ ∑ i, w x ((X ∘ ⇑σ) i) = ∑ i, w x (X i) -/ exact Fintype.sum_equiv σ _ _ fun j => rfl
  --> ⊢ ∑ x_1, ∑ x_2, (mat L X)⁻¹.submatrix (⇑σ) (⇑σ) x_1 x_2 * (L x ((X ∘ ⇑σ) x_1) * L x ((X ∘ ⇑σ) x_2)) = ∑ i, ∑ j, (mat L X)⁻¹ i j * (L x (X i) * L x (X j))
  · exact Fintype.sum_equiv σ _ _ fun i => Fintype.sum_equiv σ _ _ fun j => rfl
end

variable {L w : Ω → Ω → ℝ} {ν : ℝ}

lemma BM.det {M : α → Matrix (Fin N) (Fin N) ℝ} (h : ∀ i j, BM fun a => M a i j) :
    BM fun a => (M a).det := by simp only [det_apply']; /-> ⊢ BM fun a => ∑ σ, ↑↑(Equiv.Perm.sign σ) * ∏ i, M a (σ i) i -/ bm [h]

namespace OK
variable (h : OK L w ν) (X : Fin N → Ω) (x y : Ω)
include h

lemma mat_eq : mat L X = (of fun i j => L (X i) (X j)) + diagonal fun _ => ν := by
  ext i j; /-> i j : Fin N  ⊢ mat L X i j = ((of fun i j => L (X i) (X j)) + diagonal fun x => ν) i j -/ by_cases e : i = j <;> simp [mat, e, h.dg]
lemma posDef : (mat L X).PosDef := by
  rw [h.mat_eq]; /-> ⊢ ((of fun i j => L (X i) (X j)) + diagonal fun x => ν).PosDef -/ exact .posSemidef_add (h.pd _ X) (.diagonal fun _ => h.ν0)
lemma pd_sch : PD (sch L X) := fun ι _ Y => by
  --> ⊢ (of fun i j => sch L X (Y i) (Y j)).PosSemidef
  have := (h.posDef X).inv.posSemidef.conjTranspose_mul_mul_same (of fun i a => L (Y a) (X i))
  --> this : ((of fun i a => L (Y a) (X i))ᴴ * (mat L X)⁻¹ * of fun i a => L (Y a) (X i)).PosSemidef
  rw [Matrix.mul_assoc] at this; /-> this : ((of fun i a => L (Y a) (X i))ᴴ * ((mat L X)⁻¹ * of fun i a => L (Y a) (X i))).PosSemidef -/ exact this
lemma pd_sub : PD fun x y => L x y - sch L X x y := fun ι _ Y => by
  --> ⊢ (of fun i j => (fun x y => L x y - sch L X x y) (Y i) (Y j)).PosSemidef
  classical
  have := (h.posDef X).isUnit.invertible
  --> this : Invertible (mat L X)
  have := ((h.posDef X).fromBlocks₁₁ (of fun i a => L (Y a) (X i)) (of fun a b => L (Y a) (Y b))).1 (by
    --> ⊢ (fromBlocks (mat L X) (of fun i a => L (Y a) (X i)) (of fun i a => L (Y a) (X i))ᴴ (of fun a b => L (Y a) (Y b))).PosSemidef
    refine (congrArg PosSemidef ?_).mpr ((h.pd _ (Sum.elim X Y)).add (.diagonal (d := Sum.elim (fun _ => ν) 0) ?_))
    --> ⊢ fromBlocks (mat L X) (of fun i a => L (Y a) (X i)) (of fun i a => L (Y a) (X i))ᴴ (of fun a b => L (Y a) (Y b)) = (of fun i j => L ((X ⊕ᵥ Y) i) ((X ⊕ᵥ Y) j)) + diagonal ((fun x => ν) ⊕ᵥ 0)
    · rw [h.mat_eq]; ext (i | i) (j | j) <;> simp [diagonal_apply]
      --> i : Fin N;  j : ι  ⊢ L (Y j) (X i) = L (X i) (Y j)
      exact h.pd.symm _ _
    --> ⊢ 0 ≤ (fun x => ν) ⊕ᵥ 0
    · rintro (i | i) <;> simp [h.ν0.le])
  --> this : ((of fun a b => L (Y a) (Y b)) - (of fun i a => L (Y a) (X i))ᴴ * (mat L X)⁻¹ * of fun i a => L (Y a) (X i)).PosSemidef
  rw [Matrix.mul_assoc] at this; /-> this : ((of fun a b => L (Y a) (Y b)) - (of fun i a => L (Y a) (X i))ᴴ * ((mat L X)⁻¹ * of fun i a => L (Y a) (X i))).PosSemidef -/ exact this
lemma sch_le : ν ≤ 1 - sch L X x x := by have := (h.pd_sub X).diag x; rw [h.dg] at this; /-> this : 0 ≤ 1 - ν - sch L X x x -/ linarith
lemma uu_le : uu w X x ≤ 1 := exp_le_one_iff.2 (neg_nonpos.2 (Finset.sum_nonneg fun _ _ => h.w0 _ _))
lemma pap_pos : 0 < pap L w X x := mul_pos (exp_pos _) (h.ν0.trans_le (h.sch_le X x))
lemma pap_le : pap L w X x ≤ 1 :=
  mul_le_one₀ (h.uu_le X x) (h.ν0.le.trans (h.sch_le X x)) (by linarith [(h.pd_sch X).diag x])
lemma abs_L : |L x y| ≤ 1 := by have := h.pd.abs x y; rw [h.dg, h.dg] at this; /-> this : |L x y| ≤ (1 - ν + (1 - ν)) / 2 -/ linarith [h.ν0]
lemma abs_two (a b : ℝ) : |two L w X x y a b| ≤ |a| * 2 + |b| := by
  have h1 (x) : |uu w X x| ≤ 1 := (abs_of_pos (exp_pos _)).trans_le (h.uu_le X x)
  have h2 (x) : |1 - sch L X x x| ≤ 1 :=
    abs_le.2 ⟨by linarith [h.sch_le X x, h.ν0], by linarith [(h.pd_sch X).diag x]⟩
  have h3 : |L x y - sch L X x y| ≤ 1 := by
    linarith [(h.pd_sub X).abs x y, h.dg x, h.dg y, h.ν0, (h.pd_sch X).diag x, (h.pd_sch X).diag y]
  unfold two
  --> ⊢ |uu w X x * uu w X y * (a * ((1 - sch L X x x) * (1 - sch L X y y) - (L x y - sch L X x y) ^ 2) + b * (L x y - sch L X x y))| ≤ |a| * 2 + |b|
  grw [abs_mul, abs_mul, h1, h1, abs_add_le, abs_mul, abs_mul, h3, abs_sub, abs_mul, h2, h2, abs_pow, h3]
  --> ⊢ 1 * 1 * (|a| * (1 * 1 + 1 ^ 2) + |b| * 1) ≤ |a| * 2 + |b|
  norm_num

lemma det_cons : (mat L (vecCons x X)).det = (mat L X).det * (1 - sch L X x x) := by
  rw [det_border1 _ _ (h.posDef X).det_pos.ne' (by simp [mat])]
  --> ⊢ (mat L X).det * (mat L (vecCons x X) 0 0 - (fun j => mat L (vecCons x X) 0 j.succ) ⬝ᵥ (mat L X)⁻¹ *ᵥ fun i => mat L (vecCons x X) i.succ 0) = (mat L X).det * (1 - sch L X x x)
  simp [sch, qf, mat, (Fin.succ_ne_zero _).symm, h.pd.symm _ x]
lemma det_cons2 : (mat L (vecCons y (vecCons x X))).det = (mat L X).det *
    ((1 - sch L X x x) * (1 - sch L X y y) - (L x y - sch L X x y) ^ 2) := by
  rw [det_border _ ![0, Fin.succ 0] (fun i => i.succ.succ) ?_ _ (h.posDef X).det_pos.ne' (by simp [mat])]
  --> ⊢ (mat L X).det * (of fun a b => mat L (vecCons y (vecCons x X)) (![0, Fin.succ 0] a) (![0, Fin.succ 0] b) - (fun j => mat L (vecCons y (vecCons x X)) (![0, Fin.succ 0] a) j.succ.succ) ⬝ᵥ (mat L X)⁻¹ *ᵥ fun i => mat L (vecCons y (vecCons x X)) i.succ.succ (![0, Fin.succ 0] b)).det = …
  · have := (h.pd_sch X).symm y x
    --> this : sch L X y x = sch L X x y
    simp only [sch, qf] at this ⊢
    --> this : ((fun i => L y (X i)) ⬝ᵥ (mat L X)⁻¹ *ᵥ fun i => L x (X i)) = (fun i => L x (X i)) ⬝ᵥ (mat L X)⁻¹ *ᵥ fun i => L y (X i)
    --> ⊢ … = (mat L X).det * ((1 - (fun i => L x (X i)) ⬝ᵥ (mat L X)⁻¹ *ᵥ fun i => L x (X i)) * (1 - (fun i => L y (X i)) ⬝ᵥ (mat L X)⁻¹ *ᵥ fun i => L y (X i)) - (L x y - (fun i => L x (X i)) ⬝ᵥ (mat L X)⁻¹ *ᵥ fun i => L y (X i)) ^ 2)
    generalize mat L X = A at *
    --> A : Matrix (Fin N) (Fin N) ℝ
    --> this : ((fun i => L y (X i)) ⬝ᵥ A⁻¹ *ᵥ fun i => L x (X i)) = (fun i => L x (X i)) ⬝ᵥ A⁻¹ *ᵥ fun i => L y (X i)
    --> ⊢ A.det * (of fun a b => … - … ⬝ᵥ A⁻¹ *ᵥ …).det = A.det * ((1 - (fun i => L x (X i)) ⬝ᵥ A⁻¹ *ᵥ fun i => L x (X i)) * (1 - (fun i => L y (X i)) ⬝ᵥ A⁻¹ *ᵥ fun i => L y (X i)) - (L x y - (fun i => L x (X i)) ⬝ᵥ A⁻¹ *ᵥ fun i => L y (X i)) ^ 2)
    simp only [det_fin_two, mat, of_apply, cons_val_zero, cons_val_one, cons_val_succ, Fin.succ_inj,
      Fin.succ_ne_zero, (Fin.succ_ne_zero _).symm, if_true, if_false, h.pd.symm (X _) x, h.pd.symm (X _) y,
      this, h.pd.symm y x]
    ring
  --> ⊢ Function.Bijective (![0, Fin.succ 0] ⊕ᵥ fun i => i.succ.succ)
  refine (Fintype.bijective_iff_surjective_and_card _).2 ⟨fun i => ?_, by simp; /-> ⊢ 2 + N = N + 1 + 1 -/ omega⟩
  --> i : Fin (N + 1 + 1)  ⊢ ∃ a, (![0, Fin.succ 0] ⊕ᵥ fun i => i.succ.succ) a = i
  exact Fin.cases ⟨.inl 0, rfl⟩ (Fin.cases ⟨.inl 1, rfl⟩ fun i => ⟨.inr i, rfl⟩) i
lemma adj_cons2 : (mat L (vecCons y (vecCons x X))).adjugate 1 0 =
    -((mat L X).det * (L x y - sch L X x y)) := by
  rw [adjugate_fin_succ_eq_det_submatrix, det_border1 _ _ (h.posDef X).det_pos.ne' (by simp [mat])]
  --> ⊢ (-1) ^ (↑0 + ↑1) * ((mat L X).det * ((mat L (vecCons y (vecCons x X))).submatrix (Fin.succAbove 0) (Fin.succAbove 1) 0 0 - (fun j => (mat L (vecCons y (vecCons x X))).submatrix (Fin.succAbove 0) (Fin.succAbove 1) 0 j.succ) ⬝ᵥ (mat L X)⁻¹ *ᵥ fun i => (mat L (vecCons y (vecCons x X))).submatrix (Fin.succAbove 0) (Fin.succAbove 1) i.succ 0)) = …
  simp [sch, qf, mat, (Fin.succ_succ_ne_one _).symm, h.pd.symm (X _) y]
lemma jas_cons : jas w (vecCons x X) = jas w X * uu w X x := by
  simp only [jas, uu, ← exp_add]; congr 1
  --> ⊢ -en w (vecCons x X) / 2 = -en w X / 2 + -∑ i, w x (X i)
  simp [en, Fin.sum_univ_succ, (Fin.succ_ne_zero _).symm, h.ws _ x, Finset.sum_add_distrib]; /-> ⊢ ((-∑ x, ∑ x_1, if x = x_1 then 0 else w (X x) (X x_1)) + -∑ x_1, w x (X x_1) + -∑ x_1, w x (X x_1)) / 2 = (-∑ x, ∑ x_1, if x = x_1 then 0 else w (X x) (X x_1)) / 2 + -∑ x_1, w x (X x_1) -/ ring
omit h in
lemma uu_cons : uu w (vecCons x X) y = uu w X y * exp (-w y x) := by
  simp [uu, Fin.sum_univ_succ, exp_add]
lemma wt_cons : wt L w (vecCons x X) = wt L w X * pap L w X x := by
  simp only [wt, h.det_cons, h.jas_cons, pap]; /-> ⊢ (mat L X).det * (1 - sch L X x x) * (jas w X * uu w X x) = (mat L X).det * jas w X * (uu w X x * (1 - sch L X x x)) -/ ring
lemma wt_cons2 : wt L w (vecCons y (vecCons x X)) = wt L w X * two L w X x y (exp (-w x y)) 0 := by
  simp only [wt, h.det_cons2, h.jas_cons, two, uu_cons, h.ws y x]; /-> ⊢ (mat L X).det * ((1 - sch L X x x) * (1 - sch L X y y) - (L x y - sch L X x y) ^ 2) * (jas w X * uu w X x * (uu w X y * rexp (-w x y))) = (mat L X).det * jas w X * (uu w X x * uu w X y * (rexp (-w x y) * ((1 - sch L X x x) * (1 - sch L X y y) - (L x y - sch L X x y) ^ 2) + 0 * (L x y - sch L X x y))) -/ ring
lemma wt_pos : 0 < wt L w X := mul_pos (h.posDef X).det_pos (exp_pos _)
lemma pap_cons : pap L w X x * pap L w (vecCons x X) y = two L w X x y (exp (-w x y)) 0 := by
  apply mul_left_cancel₀ (h.wt_pos X).ne'
  --> ⊢ wt L w X * (pap L w X x * pap L w (vecCons x X) y) = wt L w X * two L w X x y (rexp (-w x y)) 0
  rw [← h.wt_cons2, h.wt_cons, h.wt_cons, mul_assoc]
lemma wt_le : wt L w X ≤ 1 := by
  induction N with
  --> X : Fin 0 → Ω
  | zero => simp [wt, jas, en]
  | succ N ih =>
    --> ih : ∀ (X : Fin N → Ω), wt L w X ≤ 1;  X : Fin (N + 1) → Ω
    rw [← cons_head_tail X, h.wt_cons]; /-> ⊢ wt L w (vecTail X) * pap L w (vecTail X) (vecHead X) ≤ 1 -/ exact mul_le_one₀ (ih _) (h.pap_pos _ _).le (h.pap_le _ _)
lemma abs_wt : |wt L w X| ≤ 1 := (abs_of_pos (h.wt_pos X)).trans_le (h.wt_le X)
lemma det_ge : ν ^ N ≤ (mat L X).det := by
  induction N with
  --> X : Fin 0 → Ω  ⊢ ν ^ 0 ≤ (mat L X).det
  | zero => simp
  | succ N ih =>
    --> ih : ∀ (X : Fin N → Ω), ν ^ N ≤ (mat L X).det;  X : Fin (N + 1) → Ω  ⊢ ν ^ (N + 1) ≤ (mat L X).det
    rw [← cons_head_tail X, h.det_cons, pow_succ]
    --> ⊢ ν ^ N * ν ≤ (mat L (vecTail X)).det * (1 - sch L (vecTail X) (vecHead X) (vecHead X))
    exact mul_le_mul (ih _) (h.sch_le _ _) h.ν0.le (h.posDef _).det_pos.le

variable {Y : α → Fin N → Ω} {u v : α → Ω} (hY : Measurable Y)
include hY
lemma bmat (i j) : BM fun a => mat L (Y a) i j := by simp only [mat, of_apply]; /-> ⊢ BM fun a => if i = j then 1 else L (Y a i) (Y a j) -/ bm [h.bL.comp]
lemma badj {i j} : BM fun a => (mat L (Y a)).adjugate i j := by
  simp only [adjugate_apply]; refine .det fun k l => ?_; simp only [updateRow_apply]; /-> k l : Fin N  ⊢ BM fun a => if k = j then Pi.single i 1 l else mat L (Y a) k l -/ bm [h.bmat]
lemma binv {i j} : BM fun a => (mat L (Y a))⁻¹ i j := by
  simp only [inv_def, Ring.inverse_eq_inv, Matrix.smul_apply, smul_eq_mul]
  --> ⊢ BM fun a => (mat L (Y a)).det⁻¹ * (mat L (Y a)).adjugate i j
  exact ((BM.det (h.bmat hY)).inv (pow_pos h.ν0 N) fun _ => h.det_ge _).mul (h.badj hY)
lemma bjas : BM fun a => jas w (Y a) := by unfold jas en; /-> ⊢ BM fun a => rexp ((-∑ i, ∑ j, if i = j then 0 else w (Y a i) (Y a j)) / 2) -/ bm [h.bw.comp]
lemma bwt : BM fun a => wt L w (Y a) := (BM.det (h.bmat hY)).mul (h.bjas hY)
lemma bsch (hu : Measurable u) (hv : Measurable v) : BM fun a => sch L (Y a) (u a) (v a) := by
  simp only [sch, qf_eq]; /-> ⊢ BM fun a => ∑ i, ∑ j, (mat L (Y a))⁻¹ i j * (L (u a) (Y a i) * L (v a) (Y a j)) -/ bm [h.binv, h.bL.comp]
lemma bpap (hu : Measurable u) : BM fun a => pap L w (Y a) (u a) := by
  unfold pap uu; /-> ⊢ BM fun a => rexp (-∑ i, w (u a) (Y a i)) * (1 - sch L (Y a) (u a) (u a)) -/ bm [h.bsch, h.bw.comp]
lemma btwo {f g : α → ℝ} (hu : Measurable u) (hv : Measurable v) (hf : BM f) (hg : BM g) :
    BM fun a => two L w (Y a) (u a) (v a) (f a) (g a) := by
  unfold two uu; /-> ⊢ BM fun a => rexp (-∑ i, w (u a) (Y a i)) * rexp (-∑ i, w (v a) (Y a i)) * (f a * ((1 - sch L (Y a) (u a) (u a)) * (1 - sch L (Y a) (v a) (v a)) - (L (u a) (v a) - sch L (Y a) (u a) (v a)) ^ 2) + g a * (L (u a) (v a) - sch L (Y a) (u a) (v a))) -/ bm [h.bsch, h.bw.comp, h.bL.comp]
end OK

variable (μ : Measure Ω) [IsFiniteMeasure μ]

def term (L w : Ω → Ω → ℝ) (z : ℝ) (F : ∀ N, (Fin N → Ω) → ℝ) (N : ℕ) : ℝ :=
  z ^ N / N.factorial * ∫ X, wt L w X * F N X ∂pw μ N
/-- The grand partition function. -/
def Xi (L w : Ω → Ω → ℝ) (z : ℝ) : ℝ := ∑' N, term μ L w z (fun _ _ => 1) N
/-- The unnormalised grand canonical mean of `F` is `v`. -/
def EX (L w : Ω → Ω → ℝ) (z : ℝ) (F : ∀ N, (Fin N → Ω) → ℝ) (v : ℝ) : Prop :=
  (∀ N, BM (F N)) ∧ HasSum (term μ L w z F) v

def sh (f : ℕ → ℝ) : ℕ → ℝ | 0 => 0 | N + 1 => f N
lemma hasSum_sh {f : ℕ → ℝ} {v : ℝ} (h : HasSum f v) : HasSum (sh f) v :=
  (hasSum_nat_add_iff' 1).1 (by simpa [sh] using h)

variable {μ} {z v v' : ℝ} {F G : ∀ N, (Fin N → Ω) → ℝ}

lemma OK.abs_term (h : OK L w ν) {C Z : ℝ} (hz : |z| ≤ Z) (hC : ∀ N X, |F N X| ≤ C) (N : ℕ) :
    |term μ L w z F N| ≤ C * ((Z * μ.real Set.univ) ^ N / N.factorial) := by
  have hu : (pw μ N).real Set.univ = μ.real Set.univ ^ N := by simp [Measure.real, Measure.pi_univ]
  have := (abs_nonneg _).trans hz
  --> this : 0 ≤ Z
  have := abs_int_le (μ := pw μ N) (f := fun X => wt L w X * F N X) (C := C) fun X => by
    --> X : Fin N → Ω  ⊢ |wt L w X * F N X| ≤ C
    grw [abs_mul, h.abs_wt, one_mul, hC]
  --> this : |∫ (x : Fin N → Ω), wt L w x * F N x ∂pw μ N| ≤ C * (pw μ N).real Set.univ
  grw [term, abs_mul, abs_div, abs_pow, hz, this, hu, Nat.abs_cast]; apply le_of_eq; /-> ⊢ Z ^ N / ↑N.factorial * (C * μ.real Set.univ ^ N) = C * ((Z * μ.real Set.univ) ^ N / ↑N.factorial) -/ ring
lemma OK.summable (h : OK L w ν) {C : ℝ} (hC : ∀ N X, |F N X| ≤ C) : Summable (term μ L w z F) :=
  ((summable_pow_div_factorial _).mul_left C).of_norm_bounded (h.abs_term le_rfl hC)
lemma EX.smul (e : EX μ L w z F v) (c : ℝ) : EX μ L w z (fun N X => c * F N X) (c * v) := by
  refine ⟨fun N => (BM.const c).mul (e.1 N), (e.2.mul_left c).congr_fun fun N => ?_⟩
  --> N : ℕ  ⊢ term μ L w z (fun N X => c * F N X) N = c * term μ L w z F N
  simp only [term, mul_left_comm _ c, integral_const_mul]
lemma OK.const (h : OK L w ν) (c : ℝ) : EX μ L w z (fun _ _ => c) (c * Xi μ L w z) := by
  simpa [Xi] using EX.smul (μ := μ) (z := z) (F := fun _ _ => 1)
    ⟨fun _ => .const 1, (h.summable fun _ _ => le_rfl).hasSum⟩ c
lemma OK.add (h : OK L w ν) (e : EX μ L w z F v) (e' : EX μ L w z G v') :
    EX μ L w z (fun N X => F N X + G N X) (v + v') := by
  refine ⟨fun N => (e.1 N).add (e'.1 N), (e.2.add e'.2).congr_fun fun N => ?_⟩
  --> N : ℕ  ⊢ term μ L w z (fun N X => F N X + G N X) N = term μ L w z F N + term μ L w z G N
  simp only [term, mul_add]
  --> ⊢ z ^ N / ↑N.factorial * ∫ (X : Fin N → Ω), wt L w X * F N X + wt L w X * G N X ∂pw μ N = z ^ N / ↑N.factorial * ∫ (X : Fin N → Ω), wt L w X * F N X ∂pw μ N + z ^ N / ↑N.factorial * ∫ (X : Fin N → Ω), wt L w X * G N X ∂pw μ N
  rw [integral_add (by have := e.1 N; bm [h.bwt]) (by have := e'.1 N; bm [h.bwt]), mul_add]
lemma OK.mono (h : OK L w ν) (hz : 0 ≤ z) (e : EX μ L w z F v) (e' : EX μ L w z G v')
    (hle : ∀ N X, F N X ≤ G N X) : v ≤ v' := by
  refine hasSum_le (fun N => mul_le_mul_of_nonneg_left ?_ (by positivity)) e.2 e'.2
  --> N : ℕ  ⊢ ∫ (X : Fin N → Ω), wt L w X * F N X ∂pw μ N ≤ ∫ (X : Fin N → Ω), wt L w X * G N X ∂pw μ N
  exact integral_mono (by have := e.1 N; bm [h.bwt]) (by have := e'.1 N; bm [h.bwt]) fun X =>
    mul_le_mul_of_nonneg_left (hle N X) (h.wt_pos X).le
lemma EX.congr (e : EX μ L w z F v) (h : ∀ N X, F N X = G N X) : EX μ L w z G v := by
  rwa [← show F = G from funext₂ h]

/-- The Georgii–Nguyen–Zessin identity. -/
lemma OK.gnz (h : OK L w ν) (G : ∀ N, Fin N → (Fin N → Ω) → ℝ) (hb : ∀ N i, BM (G N i))
    (hs : ∀ N (σ : Equiv.Perm _) i X, G N i (X ∘ σ) = G N (σ i) X)
    (e : EX μ L w z (fun N X => ∫ x, pap L w X x * G (N + 1) 0 (vecCons x X) ∂μ) v) :
    EX μ L w z (fun N X => ∑ i, G N i X) (z * v) := by
  refine ⟨by bm [hb], (hasSum_sh (e.2.mul_left z)).congr_fun fun N => ?_⟩
  --> N : ℕ
  --> ⊢ term μ L w z (fun N X => ∑ i, G N i X) N = sh (fun i => z * term μ L w z (fun N X => ∫ (x : Ω), pap L w X x * G (N + 1) 0 (vecCons x X) ∂μ) i) N
  cases N with
  --> ⊢ term μ L w z (fun N X => ∑ i, G N i X) 0 = sh … 0
  | zero => simp [term, sh]
  | succ N =>
    --> ⊢ term μ L w z (fun N X => ∑ i, G N i X) (N + 1) = sh … (N + 1)
    simp only [term, sh, Finset.mul_sum]
    --> ⊢ z ^ (N + 1) / ↑(N + 1).factorial * ∫ (X : Fin (N + 1) → Ω), ∑ i, wt L w X * G (N + 1) i X ∂pw μ (N + 1) = z * (z ^ N / ↑N.factorial * ∫ (X : Fin N → Ω), wt L w X * … ∂pw μ N)
    rw [int_one μ (fun i X => wt L w X * G _ i X) (by bm [h.bwt, hb]) (by simp [wt_perm, hs])]
    --> ⊢ z ^ (N + 1) / ↑(N + 1).factorial * ((↑N + 1) * ∫ (X : Fin N → Ω), ∫ (x : Ω), wt L w (vecCons x X) * G (N + 1) 0 (vecCons x X) ∂μ ∂pw μ N) = …
    simp only [h.wt_cons, mul_assoc, integral_const_mul, Nat.factorial_succ]
    --> ⊢ z ^ (N + 1) / ↑((N + 1) * N.factorial) * ((↑N + 1) * ∫ (X : Fin N → Ω), wt L w X * ∫ (a : Ω), pap L w X a * G (N + 1) 0 (vecCons a X) ∂μ ∂pw μ N) = …
    push_cast; field_simp; /-> ⊢ z ^ (N + 1) * … = (∫ (X : Fin N → Ω), wt L w X * ∫ (a : Ω), pap L w X a * G (N + 1) 0 (vecCons a X) ∂μ ∂pw μ N) * z * z ^ N -/ ring

lemma OK.ex1 (h : OK L w ν) {f : Ω → ℝ} (hf : BM f) :
    ∃ v, EX μ L w z (fun _ X => ∫ x, pap L w X x * f x ∂μ) v := by
  obtain ⟨C, hC⟩ := hf.b
  --> C : ℝ;  hC : ∀ (x : Ω), |f x| ≤ C
  refine ⟨_, by bm [h.bpap, hf.comp], (h.summable fun N X => abs_int_le (C := C) fun x => ?_).hasSum⟩
  --> N : ℕ;  X : Fin N → Ω;  x : Ω  ⊢ |pap L w X x * f x| ≤ C
  grw [abs_mul, abs_of_pos (h.pap_pos _ _), h.pap_le, one_mul, hC]
lemma OK.ex2 (h : OK L w ν) {a b : Ω → Ω → ℝ} (ha : BK a) (hb : BK b) :
    ∃ v, EX μ L w z (fun _ X => ∫ x, ∫ y, two L w X x y (a x y) (b x y) ∂μ ∂μ) v := by
  obtain ⟨C, hC⟩ := ha.b; obtain ⟨D, hD⟩ := hb.b
  --> C : ℝ;  hC : ∀ (x : Ω × Ω), |a x.1 x.2| ≤ C;  D : ℝ;  hD : ∀ (x : Ω × Ω), |b x.1 x.2| ≤ D
  refine ⟨_, by bm [h.btwo, ha.comp, hb.comp], (h.summable fun N X => abs_int_le fun x =>
    abs_int_le (C := C * 2 + D) fun y => ?_).hasSum⟩
  --> N : ℕ;  X : Fin N → Ω;  x y : Ω  ⊢ |two L w X x y (a x y) (b x y)| ≤ C * 2 + D
  grw [h.abs_two, hC (x, y), hD (x, y)]

lemma OK.term_le (h : OK L w ν) (hz : 0 ≤ z) (N : ℕ) :
    z ^ N / N.factorial * ∫ X, wt L w X ∂pw μ N ≤ Xi μ L w z := by
  refine le_trans (by simp [term]) ((h.summable fun _ _ => le_rfl).le_tsum N fun M _ => ?_)
  --> M : ℕ;  x✝ : M ≠ N  ⊢ 0 ≤ term μ L w z (fun N a => 1) M
  exact mul_nonneg (by positivity) (integral_nonneg fun X => by simpa using (h.wt_pos X).le)
lemma jas_anti {w' : Ω → Ω → ℝ} (hw : ∀ x y, w x y ≤ w' x y) (X : Fin N → Ω) : jas w' X ≤ jas w X := by
  unfold jas en; gcongr; /-> i : Fin N;  a✝¹ : i ∈ Finset.univ;  j : Fin N;  a✝ : j ∈ Finset.univ  ⊢ (if i = j then 0 else w (X i) (X j)) ≤ if i = j then 0 else w' (X i) (X j) -/ split_ifs <;> simp [hw]
lemma OK.anti (h : OK L w ν) {w' : Ω → Ω → ℝ} (h' : OK L w' ν) (hz : 0 ≤ z) (hw : ∀ x y, w x y ≤ w' x y) :
    Xi μ L w' z ≤ Xi μ L w z := by
  refine (h'.summable fun _ _ => le_rfl).tsum_le_tsum (fun N => ?_) (h.summable fun _ _ => le_rfl)
  --> N : ℕ  ⊢ term μ L w' z (fun x x_1 => 1) N ≤ term μ L w z (fun x x_1 => 1) N
  refine mul_le_mul_of_nonneg_left (integral_mono (by bm [h'.bwt]) (by bm [h.bwt]) fun X => ?_) (by positivity)
  --> X : Fin N → Ω  ⊢ wt L w' X * (fun x x_1 => 1) N X ≤ wt L w X * (fun x x_1 => 1) N X
  simpa [wt] using mul_le_mul_of_nonneg_left (jas_anti hw X) (h.posDef X).det_pos.le
end HEG
end

/-! ## The derivative of the grand partition function along a path of gases -/
noncomputable section
namespace HEG
open Real Filter Topology Matrix Set

lemma deriv_det {N : ℕ} {M : ℝ → Matrix (Fin N) (Fin N) ℝ} {M' : Fin N → Fin N → ℝ} {t : ℝ}
    (h : ∀ i j, HasDerivAt (fun t => M t i j) (M' i j) t) :
    HasDerivAt (fun t => (M t).det) (∑ i, ∑ j, (M t).adjugate j i * M' i j) t := by
  simp only [det_apply']
  --> ⊢ HasDerivAt (fun t => ∑ σ, ↑↑(Equiv.Perm.sign σ) * ∏ i, M t (σ i) i) (∑ i, ∑ j, (M t).adjugate j i * M' i j) t
  refine (HasDerivAt.fun_sum fun σ _ => (HasDerivAt.fun_finsetProd fun i _ => h _ i).const_mul _).congr_deriv ?_
  --> ⊢ ∑ i, ↑↑(Equiv.Perm.sign i) * ∑ i_1, (∏ j ∈ Finset.univ.erase i_1, M t (i j) j) • M' (i i_1) i_1 = ∑ i, ∑ j, (M t).adjugate j i * M' i j
  simp only [Finset.mul_sum]
  --> ⊢ ∑ x, ∑ i, ↑↑(Equiv.Perm.sign x) * (∏ j ∈ Finset.univ.erase i, M t (x j) j) • M' (x i) i = …
  rw [Finset.sum_comm]; conv_rhs => rw [Finset.sum_comm]
  --> ⊢ ∑ y, ∑ x, ↑↑(Equiv.Perm.sign x) * (∏ j ∈ Finset.univ.erase y, M t (x j) j) • M' (x y) y = ∑ y, ∑ x, (M t).adjugate y x * M' x y
  refine Finset.sum_congr rfl fun j _ => ?_
  --> j : Fin N;  x✝ : j ∈ Finset.univ
  --> ⊢ ∑ x, ↑↑(Equiv.Perm.sign x) * (∏ j ∈ Finset.univ.erase j, M t (x j) j) • M' (x j) j = ∑ x, (M t).adjugate j x * M' x j
  change _ = ((M t).adjugate *ᵥ fun i => M' i j) j
  --> ⊢ … = ((M t).adjugate *ᵥ fun i => M' i j) j
  rw [← cramer_eq_adjugate_mulVec, cramer_apply, det_apply']
  --> ⊢ … = ∑ σ, ↑↑(Equiv.Perm.sign σ) * ∏ i, (M t).updateCol j (fun i => M' i j) (σ i) i
  refine Finset.sum_congr rfl fun σ _ => ?_
  --> σ : Equiv.Perm (Fin N);  x✝ : σ ∈ Finset.univ
  --> ⊢ ↑↑(Equiv.Perm.sign σ) * (∏ j ∈ Finset.univ.erase j, M t (σ j) j) • M' (σ j) j = …
  rw [← Finset.prod_erase_mul Finset.univ _ (Finset.mem_univ j), smul_eq_mul, updateCol_self]
  --> ⊢ ↑↑(Equiv.Perm.sign σ) * (… * M' (σ j) j) = ↑↑(Equiv.Perm.sign σ) * ((∏ x ∈ Finset.univ.erase j, (M t).updateCol j (fun i => M' i j) (σ x) x) * M' (σ j) j)
  congr 2
  --> ⊢ ∏ j ∈ Finset.univ.erase j, M t (σ j) j = ∏ x ∈ Finset.univ.erase j, …
  exact Finset.prod_congr rfl fun i hi => (updateCol_ne (Finset.ne_of_mem_erase hi)).symm

variable {Ω : Type} [MeasurableSpace Ω] {N : ℕ} {μ : Measure Ω} [IsFiniteMeasure μ]

def dwt (L w L' w' : Ω → Ω → ℝ) (i j : Fin N) (X : Fin N → Ω) : ℝ :=
  (mat L X).adjugate j i * L' (X j) (X i) * jas w X - w' (X j) (X i) / 2 * wt L w X

lemma deriv_wt {L w : ℝ → Ω → Ω → ℝ} {L' w' : Ω → Ω → ℝ} {t : ℝ}
    (dL : ∀ x y, HasDerivAt (L · x y) (L' x y) t) (dw : ∀ x y, HasDerivAt (w · x y) (w' x y) t)
    (sL : ∀ x y, L' x y = L' y x) (X : Fin N → Ω) :
    HasDerivAt (fun t => wt (L t) (w t) X) (∑ i, ∑ j, if i = j then 0 else dwt (L t) (w t) L' w' i j X) t := by
  have h1 := deriv_det (M := fun t => mat (L t) X) (M' := fun i j => if i = j then 0 else L' (X i) (X j))
    (t := t) fun i j => by by_cases e : i = j <;> simp [mat, e, dL, hasDerivAt_const]
  --> h1 : HasDerivAt (fun t => (mat (L t) X).det) (∑ i, ∑ j, (mat (L t) X).adjugate j i * if i = j then 0 else L' (X i) (X j)) t
  have h2 : HasDerivAt (fun t => en (w t) X) (∑ i, ∑ j, if i = j then 0 else w' (X i) (X j)) t :=
    .fun_sum fun i _ => .fun_sum fun j _ => by by_cases e : i = j <;> simp [e, dw, hasDerivAt_const]
  rw [Finset.sum_comm] at h2
  --> h2 : HasDerivAt (fun t => en (w t) X) (∑ y, ∑ x, if x = y then 0 else w' (X x) (X y)) t
  refine (h1.fun_mul (h2.fun_neg.div_const 2).exp).congr_deriv ?_
  --> ⊢ (∑ i, ∑ j, (mat (L t) X).adjugate j i * if i = j then 0 else L' (X i) (X j)) * rexp (-en (w t) X / 2) + (mat (L t) X).det * (rexp (-en (w t) X / 2) * ((-∑ y, ∑ x, if x = y then 0 else w' (X x) (X y)) / 2)) = ∑ i, …
  simp only [← Finset.sum_neg_distrib, Finset.sum_div, Finset.mul_sum, Finset.sum_mul, ← Finset.sum_add_distrib]
  --> ⊢ ∑ x, ∑ x_1, (((mat (L t) X).adjugate x_1 x * if x = x_1 then 0 else L' (X x) (X x_1)) * rexp (-en (w t) X / 2) + (mat (L t) X).det * (rexp (-en (w t) X / 2) * ((-if x_1 = x then 0 else w' (X x_1) (X x)) / 2))) = …
  refine Finset.sum_congr rfl fun i _ => Finset.sum_congr rfl fun j _ => ?_
  --> i : Fin N;  x✝¹ : i ∈ Finset.univ;  j : Fin N;  x✝ : j ∈ Finset.univ
  --> ⊢ ((mat (L t) X).adjugate j i * if i = j then 0 else L' (X i) (X j)) * rexp (-en (w t) X / 2) + (mat (L t) X).det * (rexp (-en (w t) X / 2) * ((-if j = i then 0 else w' (X j) (X i)) / 2)) = …
  by_cases e : i = j
  --> e : i = j
  · simp [e]
  --> e : ¬i = j
  · simp only [e, Ne.symm e, if_false, dwt, wt, jas, sL (X i)]; /-> ⊢ (mat (L t) X).adjugate j i * L' (X j) (X i) * rexp (-en (w t) X / 2) + (mat (L t) X).det * (rexp (-en (w t) X / 2) * (-w' (X j) (X i) / 2)) = (mat (L t) X).adjugate j i * L' (X j) (X i) * rexp (-en (w t) X / 2) - w' (X j) (X i) / 2 * ((mat (L t) X).det * rexp (-en (w t) X / 2)) -/ ring

lemma OK.int_dwt {L w L' w' : Ω → Ω → ℝ} {ν : ℝ} (h : OK L w ν) (bL : BK L') (bw : BK w') :
    ∫ X, (∑ i, ∑ j, if i = j then 0 else dwt L w L' w' i j X) ∂pw μ (N + 2) = (N + 2) * (N + 1) * (-1 / 2 *
      ∫ X, wt L w X * ∫ x, ∫ y, two L w X x y (exp (-w x y) * w' x y) (2 * exp (-w x y) * L' x y) ∂μ ∂μ ∂pw μ N) := by
  rw [int_two μ _ (fun i j => by unfold dwt; /-> i j : Fin (N + 2)  ⊢ BM fun X => (mat L X).adjugate j i * L' (X j) (X i) * jas w X - w' (X j) (X i) / 2 * wt L w X -/ bm [h.badj, h.bjas, h.bwt, bL.comp, bw.comp])
    (by simp [dwt, mat_perm, jas_perm, wt_perm])]
  --> ⊢ (↑N + 2) * (↑N + 1) * ∫ (X : Fin N → Ω), ∫ (y : Ω), ∫ (x : Ω), dwt L w L' w' 0 1 (vecCons x (vecCons y X)) ∂μ ∂μ ∂pw μ N = …
  congr 1; simp only [← integral_const_mul]
  --> ⊢ … = ∫ (a : Fin N → Ω), ∫ (a_1 : Ω), ∫ (a_2 : Ω), -1 / 2 * (wt L w a * two L w a a_1 a_2 (rexp (-w a_1 a_2) * w' a_1 a_2) (2 * rexp (-w a_1 a_2) * L' a_1 a_2)) ∂μ ∂μ ∂pw μ N
  congr with X; congr with x; congr with y
  --> X : Fin N → Ω;  x y : Ω
  --> ⊢ dwt L w L' w' 0 1 (vecCons y (vecCons x X)) = -1 / 2 * (wt L w X * two L w X x y (rexp (-w x y) * w' x y) (2 * rexp (-w x y) * L' x y))
  simp only [dwt, h.wt_cons2, h.adj_cons2, h.jas_cons, OK.uu_cons, cons_val_zero, cons_val_one, h.ws y x]
  --> ⊢ -((mat L X).det * (L x y - sch L X x y)) * L' x y * (jas w X * uu w X x * (uu w X y * rexp (-w x y))) - w' x y / 2 * (wt L w X * two L w X x y (rexp (-w x y)) 0) = …
  simp only [wt, two]; /-> ⊢ … - w' x y / 2 * ((mat L X).det * jas w X * (uu w X x * uu w X y * (rexp (-w x y) * ((1 - sch L X x x) * (1 - sch L X y y) - (L x y - sch L X x y) ^ 2) + 0 * (L x y - sch L X x y)))) = -1 / 2 * ((mat L X).det * jas w X * (uu w X x * uu w X y * (rexp (-w x y) * w' x y * ((1 - sch L X x x) * (1 - sch L X y y) - (L x y - sch L X x y) ^ 2) + 2 * rexp (-w x y) * L' x y * (L x y - sch L X x y)))) -/ ring

theorem flow {L w w' : ℝ → Ω → Ω → ℝ} {L' : Ω → Ω → ℝ} {ν z z' c c' : ℝ → ℝ} {a b B : ℝ} (hab : a ≤ b)
    (ok : ∀ t ∈ Icc a b, OK (L t) (w t) (ν t))
    (dL : ∀ t x y, HasDerivAt (L · x y) (L' x y) t) (sL : ∀ x y, L' x y = L' y x) (bL : BK L')
    (dw : ∀ t ∈ Icc a b, ∀ x y, HasDerivAt (w · x y) (w' t x y) t)
    (bw : ∀ t ∈ Icc a b, BK (w' t)) (hB : ∀ t ∈ Icc a b, ∀ x y, |w' t x y| ≤ B)
    (dz : ∀ t, HasDerivAt z (z' t) t) (cz : Continuous z') (dc : ∀ t, HasDerivAt c (c' t) t)
    (key : ∀ t ∈ Icc a b, ∀ v, EX μ (L t) (w t) (z t) (fun _ X => z' t * ∫ x, pap (L t) (w t) X x ∂μ +
      -z t ^ 2 / 2 * ∫ x, ∫ y, two (L t) (w t) X x y (exp (-w t x y) * w' t x y)
        (2 * exp (-w t x y) * L' x y) ∂μ ∂μ) v → v ≤ c' t * Xi μ (L t) (w t) (z t)) :
    Xi μ (L b) (w b) (z b) ≤ exp (c b - c a) * Xi μ (L a) (w a) (z a) := by
  obtain ⟨D, hD⟩ := bL.b
  --> D : ℝ;  hD : ∀ (x : Ω × Ω), |L' x.1 x.2| ≤ D
  replace hD (x y) : |L' x y| ≤ D := hD (x, y)
  have cz0 : Continuous z := continuous_iff_continuousAt.2 fun t => (dz t).continuousAt
  have cc : Continuous c := continuous_iff_continuousAt.2 fun t => (dc t).continuousAt
  obtain ⟨Z, hZ⟩ := (isCompact_Icc (a := a) (b := b)).exists_bound_of_continuousOn cz0.continuousOn
  --> Z : ℝ;  hZ : ∀ x ∈ Icc a b, ‖z x‖ ≤ Z
  obtain ⟨Z', hZ'⟩ := (isCompact_Icc (a := a) (b := b)).exists_bound_of_continuousOn cz.continuousOn
  --> Z' : ℝ;  hZ' : ∀ x ∈ Icc a b, ‖z' x‖ ≤ Z'
  simp only [norm_eq_abs] at hZ hZ'
  --> hZ : ∀ x ∈ Icc a b, |z x| ≤ Z;  hZ' : ∀ x ∈ Icc a b, |z' x| ≤ Z'
  let F1 (t : ℝ) : ∀ N, (Fin N → Ω) → ℝ := fun _ X => z' t * ∫ x, pap (L t) (w t) X x ∂μ
  let F2 (t : ℝ) : ∀ N, (Fin N → Ω) → ℝ := fun _ X => -z t ^ 2 / 2 * ∫ x, ∫ y,
    two (L t) (w t) X x y (exp (-w t x y) * w' t x y) (2 * exp (-w t x y) * L' x y) ∂μ ∂μ
  obtain ⟨C1, b1⟩ : ∃ C, ∀ t ∈ Icc a b, ∀ N X, |F1 t N X| ≤ C := ⟨Z' * (1 * μ.real univ), fun t ht N X => by
    --> t : ℝ;  ht : t ∈ Icc a b;  N : ℕ;  X : Fin N → Ω  ⊢ |F1 t N X| ≤ Z' * (1 * μ.real univ)
    simp only [F1]
    --> ⊢ |z' t * ∫ (x : Ω), pap (L t) (w t) X x ∂μ| ≤ Z' * (1 * μ.real univ)
    grw [abs_mul, abs_int_le fun x => (abs_of_pos ((ok t ht).pap_pos X x)).trans_le ((ok t ht).pap_le X x), hZ' t ht]⟩
  obtain ⟨C2, b2⟩ : ∃ C, ∀ t ∈ Icc a b, ∀ N X, |F2 t N X| ≤ C :=
      ⟨Z ^ 2 / 2 * ((B * 2 + 2 * D) * μ.real univ * μ.real univ), fun t ht N X => by
    --> t : ℝ;  ht : t ∈ Icc a b;  N : ℕ;  X : Fin N → Ω
    --> ⊢ |F2 t N X| ≤ Z ^ 2 / 2 * ((B * 2 + 2 * D) * μ.real univ * μ.real univ)
    simp only [F2]; rw [abs_mul, abs_div, abs_neg, abs_pow, abs_two]; gcongr
    --> ⊢ |z t| ≤ Z
    · exact hZ t ht
    --> ⊢ |∫ (x : Ω), ∫ (y : Ω), two (L t) (w t) X x y (rexp (-w t x y) * w' t x y) (2 * rexp (-w t x y) * L' x y) ∂μ ∂μ| ≤ (B * 2 + 2 * D) * μ.real univ * μ.real univ
    refine abs_int_le fun x => abs_int_le fun y => ?_
    --> x y : Ω
    --> ⊢ |two (L t) (w t) X x y (rexp (-w t x y) * w' t x y) (2 * rexp (-w t x y) * L' x y)| ≤ B * 2 + 2 * D
    have : |exp (-w t x y)| ≤ 1 := by simpa using (ok t ht).w0 x y
    grw [(ok t ht).abs_two, abs_mul, abs_mul, abs_mul, this, hB t ht, hD]; /-> ⊢ 1 * B * 2 + |2| * 1 * D ≤ B * 2 + 2 * D -/ simp⟩
  let d (N : ℕ) (t : ℝ) := sh (term μ (L t) (w t) (z t) (F1 t)) N + sh (sh (term μ (L t) (w t) (z t) (F2 t))) N
  have dZ (N : ℕ) (t) (ht : t ∈ Ioo a b) : HasDerivAt (fun t => ∫ X, wt (L t) (w t) X ∂pw μ N)
      (∫ X, (∑ i, ∑ j, if i = j then 0 else dwt (L t) (w t) L' (w' t) i j X) ∂pw μ N) t := by
    have hn := Icc_mem_nhds ht.1 ht.2
    --> hn : Icc a b ∈ 𝓝 t
    have h := ok t (Ioo_subset_Icc_self ht)
    --> h : OK (L t) (w t) (ν t)
    have bw' := bw t (Ioo_subset_Icc_self ht)
    --> bw' : BK (w' t)
    refine (hasDerivAt_integral_of_dominated_loc_of_deriv_le (F := fun t X => wt (L t) (w t) X)
      (bound := fun _ => ∑ i : Fin N, ∑ j : Fin N, (N.factorial * D + B / 2)) hn
      (eventually_of_mem hn fun s hs => ((ok s hs).bwt measurable_id).m.aestronglyMeasurable)
      (h.bwt measurable_id).int (BM.m ?_).aestronglyMeasurable (ae_of_all _ fun X s hs => ?_) (integrable_const _)
      (ae_of_all _ fun X s hs => deriv_wt (dL s) (dw s hs) sL X)).2
    --> ⊢ BM fun X => ∑ i, ∑ j, if i = j then 0 else dwt (L t) (w t) L' (w' t) i j X
    · unfold dwt; /-> ⊢ BM fun X => ∑ i, ∑ j, if i = j then 0 else (mat (L t) X).adjugate j i * L' (X j) (X i) * jas (w t) X - w' t (X j) (X i) / 2 * wt (L t) (w t) X -/ bm [h.badj, h.bjas, h.bwt, bL.comp, bw'.comp]
    --> X : Fin N → Ω;  s : ℝ;  hs : s ∈ Icc a b
    --> ⊢ ‖∑ i, ∑ j, if i = j then 0 else dwt (L s) (w s) L' (w' s) i j X‖ ≤ ∑ i, ∑ j, (↑N.factorial * D + B / 2)
    refine norm_sum_le_of_le _ fun i _ => norm_sum_le_of_le _ fun j _ => ?_
    --> i : Fin N;  x✝¹ : i ∈ Finset.univ;  j : Fin N;  x✝ : j ∈ Finset.univ
    --> ⊢ ‖if i = j then 0 else dwt (L s) (w s) L' (w' s) i j X‖ ≤ ↑N.factorial * D + B / 2
    refine le_trans (b := |dwt (L s) (w s) L' (w' s) i j X|) (by split_ifs <;> simp) ?_
    --> ⊢ |dwt (L s) (w s) L' (w' s) i j X| ≤ ↑N.factorial * D + B / 2
    have h1 : |(mat (L s) X).adjugate j i| ≤ N.factorial := by
      rw [adjugate_apply]
      --> ⊢ |((mat (L s) X).updateRow i (Pi.single j 1)).det| ≤ ↑N.factorial
      refine (det_le (abv := AbsoluteValue.abs) (x := 1) fun k l => ?_).trans (by simp)
      --> k l : Fin N  ⊢ AbsoluteValue.abs ((mat (L s) X).updateRow i (Pi.single j 1) k l) ≤ 1
      simp only [updateRow_apply, mat, of_apply, Pi.single_apply]; /-> ⊢ AbsoluteValue.abs (if k = i then if l = j then 1 else 0 else if k = l then 1 else L s (X k) (X l)) ≤ 1 -/ split_ifs <;> simp [(ok s hs).abs_L]
    have h2 : |jas (w s) X| ≤ 1 := by simpa [jas, en] using jas_anti (ok s hs).w0 X
    grw [dwt, abs_sub, abs_mul, abs_mul, abs_mul, h2, h1, (ok s hs).abs_wt, abs_div, hB s hs, hD]; /-> ⊢ ↑N.factorial * D * 1 + B / |2| * 1 ≤ ↑N.factorial * D + B / 2 -/ simp
  have dT (N : ℕ) (t) (ht : t ∈ Ioo a b) :
      HasDerivAt (fun t => term μ (L t) (w t) (z t) (fun _ _ => 1) N) (d N t) t := by
    have h := ok t (Ioo_subset_Icc_self ht)
    --> h : OK (L t) (w t) (ν t)
    simp only [term, mul_one]
    --> ⊢ HasDerivAt (fun t => z t ^ N / ↑N.factorial * ∫ (X : Fin N → Ω), wt (L t) (w t) X ∂pw μ N) (d N t) t
    refine ((((dz t).fun_pow N).div_const _).fun_mul (dZ N t ht)).congr_deriv (congrArg₂ _ ?_ ?_)
    --> ⊢ ↑N * z t ^ (N - 1) * z' t / ↑N.factorial * … = sh (term μ (L t) (w t) (z t) (F1 t)) N
    · rcases N with _ | N
      --> ⊢ ↑0 * z t ^ (0 - 1) * z' t / ↑(Nat.factorial 0) * ∫ (X : Fin 0 → Ω), wt (L t) (w t) X ∂pw μ 0 = sh (term μ (L t) (w t) (z t) (F1 t)) 0
      · simp [sh]
      --> ⊢ ↑(N + 1) * z t ^ (N + 1 - 1) * z' t / ↑(N + 1).factorial * ∫ (X : Fin (N + 1) → Ω), wt (L t) (w t) X ∂pw μ (N + 1) = sh (term μ (L t) (w t) (z t) (F1 t)) (N + 1)
      rw [int_cons μ (by bm [h.bwt])]
      --> ⊢ … * ∫ (X : Fin N → Ω), ∫ (x : Ω), wt (L t) (w t) (vecCons x X) ∂μ ∂pw μ N = …
      simp only [sh, term, F1, h.wt_cons, mul_left_comm _ (z' t), integral_const_mul, Nat.factorial_succ]
      --> ⊢ ↑(N + 1) * z t ^ (N + 1 - 1) * z' t / ↑((N + 1) * N.factorial) * ∫ (X : Fin N → Ω), wt (L t) (w t) X * ∫ (a : Ω), pap (L t) (w t) X a ∂μ ∂pw μ N = z' t * (z t ^ N / ↑N.factorial * ∫ (a : Fin N → Ω), wt (L t) (w t) a * ∫ (x : Ω), pap (L t) (w t) a x ∂μ ∂pw μ N)
      push_cast; /-> ⊢ (↑N + 1) * z t ^ N * z' t / ((↑N + 1) * ↑N.factorial) * … = … -/ field_simp
    --> ⊢ z t ^ N / ↑N.factorial * ∫ (X : Fin N → Ω), ∑ i, ∑ j, if i = j then 0 else dwt (L t) (w t) L' (w' t) i j X ∂pw μ N = sh (sh (term μ (L t) (w t) (z t) (F2 t))) N
    · rcases N with _ | _ | N
      --> ⊢ z t ^ 0 / ↑(Nat.factorial 0) * ∫ (X : Fin 0 → Ω), … ∂pw μ 0 = sh … 0
      · simp [sh]
      --> ⊢ z t ^ (0 + 1) / ↑(0 + 1).factorial * ∫ (X : Fin (0 + 1) → Ω), … ∂pw μ (0 + 1) = sh … (0 + 1)
      · simp [sh]
      --> ⊢ z t ^ (N + 1 + 1) / ↑(N + 1 + 1).factorial * ∫ (X : Fin (N + 1 + 1) → Ω), … ∂pw μ (N + 1 + 1) = sh … (N + 1 + 1)
      rw [h.int_dwt bL (bw t (Ioo_subset_Icc_self ht))]
      --> ⊢ … * ((↑N + 2) * (↑N + 1) * (-1 / 2 * ∫ (X : Fin N → Ω), wt (L t) (w t) X * ∫ (x : Ω), ∫ (y : Ω), two (L t) (w t) X x y (rexp (-w t x y) * w' t x y) (2 * rexp (-w t x y) * L' x y) ∂μ ∂μ ∂pw μ N)) = …
      simp only [sh, term, F2, mul_left_comm _ (-z t ^ 2 / 2), integral_const_mul, Nat.factorial_succ]
      --> ⊢ z t ^ (N + 1 + 1) / ↑((N + 1 + 1) * ((N + 1) * N.factorial)) * … = -z t ^ 2 / 2 * (z t ^ N / ↑N.factorial * ∫ (a : Fin N → Ω), wt (L t) (w t) a * ∫ (x : Ω), ∫ (y : Ω), two (L t) (w t) a x y (rexp (-w t x y) * w' t x y) (2 * rexp (-w t x y) * L' x y) ∂μ ∂μ ∂pw μ N)
      generalize (integral (pw μ N) _ : ℝ) = I
      --> I : ℝ  ⊢ … * ((↑N + 2) * (↑N + 1) * (-1 / 2 * I)) = -z t ^ 2 / 2 * (z t ^ N / ↑N.factorial * I)
      push_cast; field_simp; /-> ⊢ -(z t ^ (N + 1 + 1) * (↑N + 2) * I) = -((↑N + 1 + 1) * I * z t ^ 2 * z t ^ N) -/ ring
  --> dT : ∀ (N : ℕ), ∀ t ∈ Ioo a b, HasDerivAt (fun t => term μ (L t) (w t) (z t) (fun x x_1 => 1) N) (d N t) t
  have dX (t) (ht : t ∈ Ioo a b) : HasDerivAt (fun t => Xi μ (L t) (w t) (z t)) (∑' N, d N t) t := by
    have S (C) := ((summable_pow_div_factorial (Z * μ.real univ)).mul_left C).hasSum
    --> S : ∀ (C : ℝ), HasSum (fun i => C * ((Z * μ.real univ) ^ i / ↑i.factorial)) (∑' (b : ℕ), C * ((Z * μ.real univ) ^ b / ↑b.factorial))
    refine hasDerivAt_tsum_of_isPreconnected ((hasSum_sh (S C1)).add (hasSum_sh (hasSum_sh (S C2)))).summable
      isOpen_Ioo isPreconnected_Ioo dT (fun N s hs => ?_) ht
      ((ok t (Ioo_subset_Icc_self ht)).summable fun _ _ => le_rfl) ht
    --> N : ℕ;  s : ℝ;  hs : s ∈ Ioo a b
    --> ⊢ ‖d N s‖ ≤ sh (fun i => C1 * ((Z * μ.real univ) ^ i / ↑i.factorial)) N + sh (sh fun i => C2 * ((Z * μ.real univ) ^ i / ↑i.factorial)) N
    replace hs := Ioo_subset_Icc_self hs
    --> hs : s ∈ Icc a b
    have e {f g : ℕ → ℝ} (h : ∀ N, |f N| ≤ g N) (N) : |sh f N| ≤ sh g N := by cases N <;> simp [sh, h]
    exact norm_add_le_of_le (e ((ok s hs).abs_term (hZ s hs) (b1 s hs)) N)
      (e (e ((ok s hs).abs_term (hZ s hs) (b2 s hs))) N)
  have cX : ContinuousOn (fun t => Xi μ (L t) (w t) (z t)) (Icc a b) := by
    refine continuousOn_tsum (fun N => ?_) ((summable_pow_div_factorial (Z * μ.real univ)).mul_left |1|)
      fun N s hs => (ok s hs).abs_term (hZ s hs) (fun _ _ => le_rfl) N
    --> N : ℕ  ⊢ ContinuousOn (fun t => term μ (L t) (w t) (z t) (fun x x_1 => 1) N) (Icc a b)
    simp only [term, mul_one]
    --> ⊢ ContinuousOn (fun t => z t ^ N / ↑N.factorial * ∫ (X : Fin N → Ω), wt (L t) (w t) X ∂pw μ N) (Icc a b)
    refine ContinuousOn.mul (by fun_prop) (continuousOn_of_dominated (bound := fun _ => 1)
      (fun s hs => ((ok s hs).bwt measurable_id).m.aestronglyMeasurable)
      (fun s hs => ae_of_all _ (ok s hs).abs_wt) (integrable_const _) (ae_of_all _ fun X s hs =>
        (deriv_wt (dL s) (dw s hs) sL X).continuousAt.continuousWithinAt))
  have := antitoneOn_of_hasDerivWithinAt_nonpos (convex_Icc a b)
    (f := fun t => exp (c b - c t) * Xi μ (L t) (w t) (z t))
    (f' := fun t => exp (c b - c t) * -c' t * Xi μ (L t) (w t) (z t) + exp (c b - c t) * ∑' N, d N t) (ContinuousOn.mul (by fun_prop) cX)
    (fun t ht => (((dc t).const_sub (c b)).exp.fun_mul (dX t (by simpa using ht))).hasDerivWithinAt)
    (fun t ht => by
      --> t : ℝ;  ht : t ∈ interior (Icc a b)
      --> ⊢ rexp (c b - c t) * -c' t * Xi μ (L t) (w t) (z t) + rexp (c b - c t) * ∑' (N : ℕ), d N t ≤ 0
      replace ht := interior_subset ht
      --> ht : t ∈ Icc a b
      have h := ok t ht
      --> h : OK (L t) (w t) (ν t)
      have bw' := bw t ht
      --> bw' : BK (w' t)
      have e1 : EX μ (L t) (w t) (z t) (F1 t) _ := ⟨by simp only [F1]; bm [h.bpap], (h.summable (b1 t ht)).hasSum⟩
      --> e1 : EX μ (L t) (w t) (z t) (F1 t) (∑' (b : ℕ), term μ (L t) (w t) (z t) (F1 t) b)
      have e2 : EX μ (L t) (w t) (z t) (F2 t) _ :=
        ⟨by simp only [F2]; bm [h.btwo, h.bw.comp, bw'.comp, bL.comp], (h.summable (b2 t ht)).hasSum⟩
      --> e2 : EX μ (L t) (w t) (z t) (F2 t) (∑' (b : ℕ), term μ (L t) (w t) (z t) (F2 t) b)
      have := key t ht _ (h.add e1 e2)
      --> this : ∑' (b : ℕ), term μ (L t) (w t) (z t) (F1 t) b + ∑' (b : ℕ), term μ (L t) (w t) (z t) (F2 t) b ≤ c' t * Xi μ (L t) (w t) (z t)
      rw [((hasSum_sh e1.2).add (hasSum_sh (hasSum_sh e2.2))).tsum_eq]
      --> ⊢ … + rexp (c b - c t) * (∑' (b : ℕ), term μ (L t) (w t) (z t) (F1 t) b + ∑' (b : ℕ), term μ (L t) (w t) (z t) (F2 t) b) ≤ 0
      nlinarith [exp_pos (c b - c t)]) (left_mem_Icc.2 hab) (right_mem_Icc.2 hab) hab
  --> this : (fun t => rexp (c b - c t) * Xi μ (L t) (w t) (z t)) b ≤ (fun t => rexp (c b - c t) * Xi μ (L t) (w t) (z t)) a
  simpa using this
end HEG
end

/-! ## Correlation inequalities: Percus–Yevick, a priori bounds and Thomson's principle -/
noncomputable section
namespace HEG
open Real Filter Topology Matrix Set

def Cond (a b L ν c κ : ℝ) : Prop := c ≤ κ ∧ c ≤ 2 * κ ∧ ∀ p ∈ Icc ν (1 + L), ∀ m ∈ Icc ν (1 - L),
  c ≤ a * (p * m) + b * ((p - m) / 2) + κ * (2 - p - m)

lemma mccormick {a b d e ν P M p m D : ℝ} (h : ∀ p ∈ Icc ν P, ∀ m ∈ Icc ν M, 0 ≤ a * (p * m) + b * p + d * m + e)
    (hp : p ∈ Icc ν P) (hm : m ∈ Icc ν M) (h0 : 0 ≤ D) (h1 : D ≤ (P - p) * (M - m)) (h2 : D ≤ (p - ν) * (m - ν)) :
    0 ≤ a * (p * m - D) + b * p + d * m + e := by
  rcases le_total a 0 with ha | ha
  --> ha : a ≤ 0
  · nlinarith [h p hp m hm]
  --> ha : 0 ≤ a
  have hP := hp.1.trans hp.2; have hM := hm.1.trans hm.2
  --> hP : ν ≤ P;  hM : ν ≤ M
  have v0 := h ν ⟨le_rfl, hP⟩ ν ⟨le_rfl, hM⟩; have v1 := h P ⟨hP, le_rfl⟩ ν ⟨le_rfl, hM⟩
  --> v0 : 0 ≤ a * (ν * ν) + b * ν + d * ν + e;  v1 : 0 ≤ a * (P * ν) + b * P + d * ν + e
  have v2 := h ν ⟨le_rfl, hP⟩ M ⟨hM, le_rfl⟩; have v3 := h P ⟨hP, le_rfl⟩ M ⟨hM, le_rfl⟩
  --> v2 : 0 ≤ a * (ν * M) + b * ν + d * M + e;  v3 : 0 ≤ a * (P * M) + b * P + d * M + e
  rw [← segment_eq_Icc (by assumption), segment_eq_image] at hp hm
  --> hp : p ∈ (fun θ => (1 - θ) • ν + θ • P) '' Icc 0 1
  --> hm : m ∈ (fun θ => (1 - θ) • ν + θ • M) '' Icc 0 1
  obtain ⟨s, hs, rfl⟩ := hp; obtain ⟨t, ht, rfl⟩ := hm
  --> s : ℝ;  hs : s ∈ Icc 0 1;  t : ℝ;  ht : t ∈ Icc 0 1
  --> h1 : D ≤ (P - (fun θ => (1 - θ) • ν + θ • P) s) * (M - (fun θ => (1 - θ) • ν + θ • M) t)
  --> h2 : D ≤ ((fun θ => (1 - θ) • ν + θ • P) s - ν) * ((fun θ => (1 - θ) • ν + θ • M) t - ν)
  --> ⊢ 0 ≤ a * ((fun θ => (1 - θ) • ν + θ • P) s * (fun θ => (1 - θ) • ν + θ • M) t - D) + b * (fun θ => (1 - θ) • ν + θ • P) s + d * (fun θ => (1 - θ) • ν + θ • M) t + e
  simp only [smul_eq_mul] at *
  --> h1 : D ≤ (P - ((1 - s) * ν + s * P)) * (M - ((1 - t) * ν + t * M))
  --> h2 : D ≤ ((1 - s) * ν + s * P - ν) * ((1 - t) * ν + t * M - ν)
  --> ⊢ 0 ≤ a * (((1 - s) * ν + s * P) * ((1 - t) * ν + t * M) - D) + b * ((1 - s) * ν + s * P) + d * ((1 - t) * ν + t * M) + e
  rcases le_total (s + t) 1 with g | g
  --> g : s + t ≤ 1
  · linear_combination mul_nonneg (sub_nonneg.2 g) v0 + mul_nonneg hs.1 v1 + mul_nonneg ht.1 v2 +
      mul_le_mul_of_nonneg_left h2 ha
  --> g : 1 ≤ s + t
  · linear_combination mul_nonneg (sub_nonneg.2 g) v3 + mul_nonneg (sub_nonneg.2 ht.2) v1 +
      mul_nonneg (sub_nonneg.2 hs.2) v2 + mul_le_mul_of_nonneg_left h1 ha

variable {Ω : Type} [MeasurableSpace Ω] {N : ℕ} {μ : Measure Ω} [IsFiniteMeasure μ]
  {L w : Ω → Ω → ℝ} {ν z : ℝ}

lemma OK.apriori (h : OK L w ν) (X : Fin N → Ω) (x y : Ω) {a b c κ : ℝ} (hc : Cond a b (L x y) ν c κ) :
    c - 2 * κ + κ * pap L w X x + κ * pap L w X y ≤ two L w X x y a b := by
  have a1 := abs_le.1 ((h.pd_sch X).abs x y); have a2 := abs_le.1 ((h.pd_sub X).abs x y)
  --> a1 : -((sch L X x x + sch L X y y) / 2) ≤ sch L X x y ∧ sch L X x y ≤ (sch L X x x + sch L X y y) / 2
  --> a2 : -((L x x - sch L X x x + (L y y - sch L X y y)) / 2) ≤ L x y - sch L X x y ∧ L x y - sch L X x y ≤ (L x x - sch L X x x + (L y y - sch L X y y)) / 2
  have s1 := (h.pd_sch X).sq x y; have s2 := (h.pd_sub X).sq x y
  --> s1 : sch L X x y ^ 2 ≤ sch L X x x * sch L X y y
  --> s2 : (L x y - sch L X x y) ^ 2 ≤ (L x x - sch L X x x) * (L y y - sch L X y y)
  simp only [h.dg] at a2 s2
  --> a2 : -((1 - ν - sch L X x x + (1 - ν - sch L X y y)) / 2) ≤ L x y - sch L X x y ∧ L x y - sch L X x y ≤ (1 - ν - sch L X x x + (1 - ν - sch L X y y)) / 2
  --> s2 : (L x y - sch L X x y) ^ 2 ≤ (1 - ν - sch L X x x) * (1 - ν - sch L X y y)
  have k1 (x) : 0 ≤ κ * (1 + sch L X x x) - c := by
    have := (h.pd_sch X).diag x; have := h.ν0.le.trans (h.sch_le X x); /-> this✝ : 0 ≤ sch L X x x;  this : 0 ≤ 1 - sch L X x x -/ nlinarith [hc.1, hc.2.1]
  have k2 := mccormick (a := a) (b := b / 2 - κ) (d := -b / 2 - κ) (e := 2 * κ - c) (ν := ν) (P := 1 + L x y)
    (M := 1 - L x y) (p := 1 - (sch L X x x + sch L X y y) / 2 + (L x y - sch L X x y))
    (m := 1 - (sch L X x x + sch L X y y) / 2 - (L x y - sch L X x y))
    (D := ((sch L X x x - sch L X y y) / 2) ^ 2) (fun p hp m hm => by linarith [hc.2.2 p hp m hm])
    ⟨by linarith, by linarith⟩ ⟨by linarith, by linarith⟩ (sq_nonneg _) (by linarith) (by linarith)
  --> k2 : 0 ≤ a * ((1 - (sch L X x x + sch L X y y) / 2 + (L x y - sch L X x y)) * (1 - (sch L X x x + sch L X y y) / 2 - (L x y - sch L X x y)) - ((sch L X x x - sch L X y y) / 2) ^ 2) + (b / 2 - κ) * (1 - (sch L X x x + sch L X y y) / 2 + (L x y - sch L X x y)) + (-b / 2 - κ) * (1 - (sch L X x x + sch L X y y) / 2 - (L x y - sch L X x y)) + (2 * κ - c)
  have u0 (x) : 0 ≤ uu w X x := (exp_pos _).le
  have u1 (x) := sub_nonneg.2 (h.uu_le X x)
  --> u1 : ∀ (x : Ω), 0 ≤ 1 - uu w X x
  unfold two pap
  --> ⊢ c - 2 * κ + κ * (uu w X x * (1 - sch L X x x)) + κ * (uu w X y * (1 - sch L X y y)) ≤ uu w X x * uu w X y * (a * ((1 - sch L X x x) * (1 - sch L X y y) - (L x y - sch L X x y) ^ 2) + b * (L x y - sch L X x y))
  linear_combination mul_nonneg (mul_nonneg (u0 x) (u0 y)) k2 + mul_nonneg (mul_nonneg (u0 x) (u1 y)) (k1 x) +
    mul_nonneg (mul_nonneg (u1 x) (u0 y)) (k1 y) + mul_nonneg (mul_nonneg (u1 x) (u1 y)) (sub_nonneg.2 hc.2.1)

lemma OK.apriori2 (h : OK L w ν) (X : Fin N → Ω) (x y : Ω) {a b c κ l : ℝ} (hc : Cond a b (L x y) ν c κ)
    (hl : l = 0 ∨ l = 1 ∧ c = 2 * κ) : c - 2 * κ + pap L w X x * (1 - l + l * uu w X x) * κ +
      pap L w X y * (1 - l + l * uu w X y) * κ ≤ two L w X x y a b := by
  rcases hl with rfl | ⟨rfl, rfl⟩
  --> ⊢ c - 2 * κ + pap L w X x * (1 - 0 + 0 * uu w X x) * κ + pap L w X y * (1 - 0 + 0 * uu w X y) * κ ≤ two L w X x y a b
  · linarith [h.apriori X x y hc]
  --> hc : Cond a b (L x y) ν (2 * κ) κ
  --> ⊢ 2 * κ - 2 * κ + pap L w X x * (1 - 1 + 1 * uu w X x) * κ + pap L w X y * (1 - 1 + 1 * uu w X y) * κ ≤ two L w X x y a b
  have a1 := abs_le.1 ((h.pd_sch X).abs x y); have s2 := (h.pd_sub X).sq x y
  --> a1 : -((sch L X x x + sch L X y y) / 2) ≤ sch L X x y ∧ sch L X x y ≤ (sch L X x x + sch L X y y) / 2
  --> s2 : (L x y - sch L X x y) ^ 2 ≤ (L x x - sch L X x x) * (L y y - sch L X y y)
  have e (x) : ∃ p, 0 ≤ p ∧ ν ≤ p ^ 2 ∧ sch L X x x = 1 - p ^ 2 := ⟨√(1 - sch L X x x), sqrt_nonneg _, by
    --> hc : Cond a b (L x✝ y) ν (2 * κ) κ
    --> a1 : -((sch L X x✝ x✝ + sch L X y y) / 2) ≤ sch L X x✝ y ∧ sch L X x✝ y ≤ (sch L X x✝ x✝ + sch L X y y) / 2
    --> s2 : (L x✝ y - sch L X x✝ y) ^ 2 ≤ (L x✝ x✝ - sch L X x✝ x✝) * (L y y - sch L X y y)
    --> ⊢ ν ≤ √(1 - sch L X x x) ^ 2 ∧ sch L X x x = 1 - √(1 - sch L X x x) ^ 2
    rw [sq_sqrt (h.ν0.le.trans (h.sch_le X x))]; /-> ⊢ ν ≤ 1 - sch L X x x ∧ sch L X x x = 1 - (1 - sch L X x x) -/ exact ⟨h.sch_le X x, by ring⟩⟩
  obtain ⟨p, p0, p1, hp⟩ := e x; obtain ⟨q, q0, q1, hq⟩ := e y
  --> p : ℝ;  p0 : 0 ≤ p;  p1 : ν ≤ p ^ 2;  hp : sch L X x x = 1 - p ^ 2;  q : ℝ;  q0 : 0 ≤ q
  --> q1 : ν ≤ q ^ 2;  hq : sch L X y y = 1 - q ^ 2
  simp only [h.dg, hp, hq, two, pap] at a1 s2 ⊢
  --> a1 : -((1 - p ^ 2 + (1 - q ^ 2)) / 2) ≤ sch L X x y ∧ sch L X x y ≤ (1 - p ^ 2 + (1 - q ^ 2)) / 2
  --> s2 : (L x y - sch L X x y) ^ 2 ≤ (1 - ν - (1 - p ^ 2)) * (1 - ν - (1 - q ^ 2))
  --> ⊢ 2 * κ - 2 * κ + uu w X x * (1 - (1 - p ^ 2)) * (1 - 1 + 1 * uu w X x) * κ + uu w X y * (1 - (1 - q ^ 2)) * (1 - 1 + 1 * uu w X y) * κ ≤ uu w X x * uu w X y * (a * ((1 - (1 - p ^ 2)) * (1 - (1 - q ^ 2)) - (L x y - sch L X x y) ^ 2) + b * (L x y - sch L X x y))
  have ν0 := h.ν0.le
  --> ν0 : 0 ≤ ν
  have b1 : ν ≤ p * q := le_of_sq_le_sq (by nlinarith) (by positivity)
  have b2 := abs_le_of_sq_le_sq' (b := p * q - ν) (s2.trans (by nlinarith [mul_nonneg ν0 (sq_nonneg (p - q))])) (by linarith)
  --> b2 : -(p * q - ν) ≤ L x y - sch L X x y ∧ L x y - sch L X x y ≤ p * q - ν
  have b3 := sq_nonneg (p - q)
  --> b3 : 0 ≤ (p - q) ^ 2
  have k := hc.2.2 (p * q + (L x y - sch L X x y)) ⟨by linarith, by linarith⟩ (p * q - (L x y - sch L X x y)) ⟨by linarith, by linarith⟩
  --> k : 2 * κ ≤ a * ((p * q + (L x y - sch L X x y)) * (p * q - (L x y - sch L X x y))) + b * ((p * q + (L x y - sch L X x y) - (p * q - (L x y - sch L X x y))) / 2) + κ * (2 - (p * q + (L x y - sch L X x y)) - (p * q - (L x y - sch L X x y)))
  linear_combination mul_le_mul_of_nonneg_left k (show 0 ≤ uu w X x * uu w X y by unfold uu; positivity) +
    mul_le_mul_of_nonneg_left hc.1 (sq_nonneg (uu w X x * p - uu w X y * q))

def Soft (a b : ℝ) : Prop := 0 ≤ a ∧ 0 ≤ b ∧
  ∀ {I u t : ℝ}, 0 ≤ I → I ≤ u → u ≤ exp (-t) → 0 ≤ t → b * (I * t) ≤ I * (1 - u) + a * t

/-- This comes from the tangent at `s` of the convex function `(1 - exp (-t)) / t`. -/
lemma soft {s f0 f1 : ℝ} (s0 : 0 < s) (e0 : f0 = (1 - exp (-s)) / s) (e1 : f1 = (f0 - exp (-s)) / s) :
    Soft (f1 * exp (-s)) (f0 + f1) := by
  have p0 : exp (-s) ≤ f0 := by
    have : exp (-s) * (s + 1) ≤ 1 := by grw [add_one_le_exp, ← exp_add]; /-> ⊢ rexp (-s + s) ≤ 1 -/ simp
    rw [e0, le_div_iff₀ s0]; /-> ⊢ rexp (-s) * s ≤ 1 - rexp (-s) -/ linarith
  have p1 : 0 ≤ f1 := e1 ▸ div_nonneg (sub_nonneg.2 p0) s0.le
  refine ⟨by positivity, by linarith [exp_pos (-s)], fun {I u t} h0 h1 h2 t0 => ?_⟩
  --> I u t : ℝ;  h0 : 0 ≤ I;  h1 : I ≤ u;  h2 : u ≤ rexp (-t);  t0 : 0 ≤ t
  --> ⊢ (f0 + f1) * (I * t) ≤ I * (1 - u) + f1 * rexp (-s) * t
  have d (c x : ℝ) : HasDerivAt (fun x => exp (x * -c)) (exp (x * -c) * -c) x := (hasDerivAt_mul_const _).exp
  have k := monotone_of_hasDerivAt_nonneg (fun x => (((d s x).fun_mul ((hasDerivAt_mul_const ((s - t) / s)).add_const
    ((2 * s - t) / s ^ 2))).const_mul t).fun_sub (d t x)) (fun x => by
      --> x : ℝ
      --> ⊢ 0 x ≤ (fun x => t * (rexp (x * -s) * -s * (x * ((s - t) / s) + (2 * s - t) / s ^ 2) + rexp (x * -s) * ((s - t) / s)) - rexp (x * -t) * -t) x
      have : exp (x * -s) * (x * (s - t) + 1) ≤ exp (x * -t) := by grw [add_one_le_exp, ← exp_add]; apply le_of_eq; /-> ⊢ rexp (x * -s + x * (s - t)) = rexp (x * -t) -/ ring_nf
      refine (mul_nonneg t0 (sub_nonneg.2 this)).trans_eq ?_
      --> ⊢ t * (rexp (x * -t) - rexp (x * -s) * (x * (s - t) + 1)) = …
      dsimp only; field_simp; ring) zero_le_one
  --> k : (fun i => t * (rexp (i * -s) * (i * ((s - t) / s) + (2 * s - t) / s ^ 2)) - rexp (i * -t)) 0 ≤ (fun i => t * (rexp (i * -s) * (i * ((s - t) / s) + (2 * s - t) / s ^ 2)) - rexp (i * -t)) 1
  replace k : t * (f0 - f1 * (t - s)) ≤ 1 - exp (-t) := by
    simp only [zero_mul, one_mul, exp_zero] at k
    --> k : t * (0 + (2 * s - t) / s ^ 2) - 1 ≤ t * (rexp (-s) * ((s - t) / s + (2 * s - t) / s ^ 2)) - rexp (-t)
    rw [← sub_nonneg] at k ⊢; refine k.trans_eq ?_; rw [e1, e0]; field_simp; /-> k : 0 ≤ t * (rexp (-s) * ((s - t) / s + (2 * s - t) / s ^ 2)) - rexp (-t) - (t * (0 + (2 * s - t) / s ^ 2) - 1)  ⊢ t * rexp (-s) * (s * (s - t) + (s * 2 - t)) - s ^ 2 * rexp (-t) - (t * (s ^ 2 * 0 + (s * 2 - t)) - s ^ 2) = s ^ 2 * (1 - rexp (-t)) - t * (s * (1 - rexp (-s)) - (1 - rexp (-s) - s * rexp (-s)) * (t - s)) -/ ring
  have k2 : I * (t - s + 1) ≤ exp (-s) := by grw [add_one_le_exp, h1, h2, ← exp_add]; apply le_of_eq; /-> ⊢ rexp (-t + (t - s)) = rexp (-s) -/ ring_nf
  linear_combination I * k + I * h2 + f1 * t * k2

lemma ii_add {f g : Ω → Ω → ℝ} (hf : BM fun p : Ω × Ω => f p.1 p.2) (hg : BM fun p : Ω × Ω => g p.1 p.2) :
    ∫ x, ∫ y, f x y + g x y ∂μ ∂μ = ∫ x, ∫ y, f x y ∂μ ∂μ + ∫ x, ∫ y, g x y ∂μ ∂μ :=
  integral_integral_add hf.int hg.int
lemma ii_swap {f : Ω → Ω → ℝ} (hf : BM fun p : Ω × Ω => f p.1 p.2) :
    ∫ x, ∫ y, f x y ∂μ ∂μ = ∫ y, ∫ x, f x y ∂μ ∂μ := integral_integral_swap hf.int
lemma ii_mono {f g : Ω → Ω → ℝ} (h : ∀ x y, f x y ≤ g x y) (hf : BM fun p : Ω × Ω => f p.1 p.2)
    (hg : BM fun p : Ω × Ω => g p.1 p.2) : ∫ x, ∫ y, f x y ∂μ ∂μ ≤ ∫ x, ∫ y, g x y ∂μ ∂μ := by
  rw [integral_integral hf.int, integral_integral hg.int]; /-> ⊢ ∫ (z : Ω × Ω), f z.1 z.2 ∂μ.prod μ ≤ ∫ (z : Ω × Ω), g z.1 z.2 ∂μ.prod μ -/ exact integral_mono hf.int hg.int fun _ => h _ _

lemma OK.gnz2 (h : OK L w ν) {K : Ω → Ω → ℝ} (hK : BK K) : ∃ v,
    EX μ L w z (fun _ X => ∫ x, ∫ y, two L w X x y (exp (-w x y) * K x y) 0 ∂μ ∂μ) v ∧
    EX μ L w z (fun _ X => ∑ j, ∫ y, pap L w X y * K (X j) y ∂μ) (z * v) := by
  obtain ⟨v, e⟩ := h.ex2 (μ := μ) (z := z) (a := fun x y => exp (-w x y) * K x y) (b := fun _ _ => 0)
    (BM.mul (BM.neg h.bw).exp hK) (BM.const 0)
  --> v : ℝ
  --> e : EX μ L w z (fun x X => ∫ (x_1 : Ω), ∫ (y : Ω), two L w X x_1 y (rexp (-w x_1 y) * K x_1 y) 0 ∂μ ∂μ) v
  refine ⟨v, e, h.gnz (fun _ j X => ∫ y, pap L w X y * K (X j) y ∂μ) (by bm [h.bpap, hK.comp])
    (by simp [pap_perm]) (e.congr fun N X => ?_)⟩
  --> N : ℕ;  X : Fin N → Ω
  --> ⊢ ∫ (x : Ω), ∫ (y : Ω), two L w X x y (rexp (-w x y) * K x y) 0 ∂μ ∂μ = ∫ (x : Ω), pap L w X x * ∫ (y : Ω), pap L w (vecCons x X) y * K (vecCons x X 0) y ∂μ ∂μ
  simp only [← integral_const_mul, ← mul_assoc, h.pap_cons, cons_val_zero]
  --> ⊢ … = ∫ (x : Ω), ∫ (a : Ω), two L w X x a (rexp (-w x a)) 0 * K x a ∂μ ∂μ
  congr with x; congr with y; unfold two; /-> x y : Ω  ⊢ uu w X x * uu w X y * (rexp (-w x y) * K x y * ((1 - sch L X x x) * (1 - sch L X y y) - (L x y - sch L X x y) ^ 2) + 0 * (L x y - sch L X x y)) = uu w X x * uu w X y * (rexp (-w x y) * ((1 - sch L X x x) * (1 - sch L X y y) - (L x y - sch L X x y) ^ 2) + 0 * (L x y - sch L X x y)) * K x y -/ ring

lemma OK.gnz1 (h : OK L w ν) {K : Ω → Ω → ℝ} (hK : BK K) {f : Ω → ℝ} (hf : BM f) : ∃ v,
    EX μ L w z (fun _ X => ∫ x, pap L w X x * (f x + K x x) ∂μ + ∑ j, ∫ y, pap L w X y * K (X j) y ∂μ) v ∧
    EX μ L w z (fun _ X => ∑ i, (f (X i) + ∑ j, K (X j) (X i))) (z * v) := by
  obtain ⟨v, e⟩ := h.ex1 (μ := μ) (z := z) (f := fun x => f x + K x x) (by bm [hK.comp])
  --> v : ℝ;  e : EX μ L w z (fun x X => ∫ (x_1 : Ω), pap L w X x_1 * (f x_1 + K x_1 x_1) ∂μ) v
  obtain ⟨v', -, e'⟩ := h.gnz2 (μ := μ) (z := z) hK
  --> v' : ℝ;  e' : EX μ L w z (fun x X => ∑ j, ∫ (y : Ω), pap L w X y * K (X j) y ∂μ) (z * v')
  refine ⟨_, h.add e e', h.gnz (fun _ i X => f (X i) + ∑ j, K (X j) (X i)) (by bm [hf.comp, hK.comp])
    (fun N σ i X => congrArg _ (Fintype.sum_equiv σ _ _ fun _ => rfl)) ((h.add e e').congr fun N X => ?_)⟩
  --> N : ℕ;  X : Fin N → Ω
  --> ⊢ ∫ (x : Ω), pap L w X x * (f x + K x x) ∂μ + … = ∫ (x : Ω), pap L w X x * (f (vecCons x X 0) + ∑ j, K (vecCons x X j) (vecCons x X 0)) ∂μ
  rw [← integral_finsetSum, ← integral_add]
  --> ⊢ ∫ (a : Ω), pap L w X a * (f a + K a a) + ∑ i, pap L w X a * K (X i) a ∂μ = …
  · simp [Fin.sum_univ_succ, mul_add, Finset.mul_sum, add_assoc]
  --> ⊢ Integrable (fun x => pap L w X x * (f x + K x x)) μ
  bm [h.bpap, hK.comp]

open scoped RealInnerProductSpace
variable {H : Type} [NormedAddCommGroup H] [InnerProductSpace ℝ H]

/-- A square, plus a Schur product that stands in for the exchange term. -/
lemma OK.square (h : OK L w ν) (X : Fin N → Ω) (v : H) (q : Ω → H) (b1 : BM fun x => ⟪v, q x⟫)
    (b2 : BK fun x y => ⟪q x, q y⟫) : 0 ≤ ⟪v, v⟫ + 2 * z * ∫ x, pap L w X x * ⟪v, q x⟫ ∂μ +
      z ^ 2 * ∫ x, ∫ y, two L w X x y ⟪q x, q y⟫ (⟪q x, q y⟫ * L x y) ∂μ ∂μ := by
  rcases eq_zero_or_neZero μ with rfl | h0
  --> ⊢ 0 ≤ ⟪v, v⟫ + 2 * z * ∫ (x : Ω), pap L w X x * ⟪v, q x⟫ ∂0 + z ^ 2 * ∫ (x : Ω), ∫ (y : Ω), … ∂0 ∂0
  · simp
  --> h0 : NeZero μ
  have hm : 0 < μ.real Set.univ := measureReal_univ_pos
  obtain ⟨k, hk⟩ : ∃ k, k = z * μ.real univ := ⟨_, rfl⟩
  have p : PD fun x y => ⟪v, v⟫ + k * (pap L w X x * ⟪v, q x⟫) + k * (pap L w X y * ⟪v, q y⟫) +
      k ^ 2 * two L w X x y ⟪q x, q y⟫ (⟪q x, q y⟫ * L x y) := by
    convert (PD.inner fun x => v + (k * pap L w X x) • q x).add
      (((PD.inner fun x => (k * uu w X x) • q x).mul (h.pd_sub X)).mul (h.pd_sch X)) using 1
    --> ⊢ (fun x y => …) = fun x y => ⟪v + (k * pap L w X x) • q x, v + (k * pap L w X y) • q y⟫ + ⟪(k * uu w X x) • q x, (k * uu w X y) • q y⟫ * (L x y - sch L X x y) * sch L X x y
    ext x y
    --> x y : Ω
    --> ⊢ ⟪v, v⟫ + k * (pap L w X x * ⟪v, q x⟫) + k * (pap L w X y * ⟪v, q y⟫) + k ^ 2 * two L w X x y ⟪q x, q y⟫ (⟪q x, q y⟫ * L x y) = ⟪v + (k * pap L w X x) • q x, v + (k * pap L w X y) • q y⟫ + ⟪(k * uu w X x) • q x, (k * uu w X y) • q y⟫ * (L x y - sch L X x y) * sch L X x y
    simp only [inner_add_left, inner_add_right, real_inner_smul_left, real_inner_smul_right, two, pap,
      real_inner_comm v (q x)]
    ring
  have := p.integral μ (by unfold BK; /-> ⊢ BM fun p => (fun x y => ⟪v, v⟫ + k * (pap L w X x * ⟪v, q x⟫) + k * (pap L w X y * ⟪v, q y⟫) + k ^ 2 * …) p.1 p.2 -/ bm [h.bpap, h.btwo, h.bL.comp, b1.comp, b2.comp])
  --> this : 0 ≤ ∫ (x : Ω), ∫ (y : Ω), ⟪v, v⟫ + k * (pap L w X x * ⟪v, q x⟫) + k * (pap L w X y * ⟪v, q y⟫) + k ^ 2 * two L w X x y ⟪q x, q y⟫ (⟪q x, q y⟫ * L x y) ∂μ ∂μ
  rw [ii_add, ii_add, ii_add] at this
  --> this : 0 ≤ ∫ (x : Ω), ∫ (y : Ω), ⟪v, v⟫ ∂μ ∂μ + ∫ (x : Ω), ∫ (y : Ω), k * (pap L w X x * ⟪v, q x⟫) ∂μ ∂μ + ∫ (x : Ω), ∫ (y : Ω), k * (pap L w X y * ⟪v, q y⟫) ∂μ ∂μ + ∫ (x : Ω), ∫ (y : Ω), … ∂μ ∂μ
  · simp only [integral_const_mul k, integral_const_mul (k ^ 2), integral_const, smul_eq_mul,
      integral_const_mul (μ.real univ)] at this
    --> this : 0 ≤ μ.real univ * (μ.real univ * ⟪v, v⟫) + k * (μ.real univ * ∫ (a : Ω), pap L w X a * ⟪v, q a⟫ ∂μ) + k * (μ.real univ * ∫ (a : Ω), pap L w X a * ⟪v, q a⟫ ∂μ) + k ^ 2 * ∫ (a : Ω), ∫ (a_1 : Ω), two L w X a a_1 ⟪q a, q a_1⟫ (⟪q a, q a_1⟫ * L a a_1) ∂μ ∂μ
    refine le_of_mul_le_mul_left ?_ (pow_pos hm 2)
    --> ⊢ μ.real univ ^ 2 * 0 ≤ μ.real univ ^ 2 * (… + …)
    subst hk; /-> p : PD fun x y => ⟪v, v⟫ + z * μ.real univ * (pap L w X x * ⟪v, q x⟫) + z * μ.real univ * (pap L w X y * ⟪v, q y⟫) + (z * μ.real univ) ^ 2 * …;  this : 0 ≤ … + z * μ.real univ * … + z * μ.real univ * … + (z * μ.real univ) ^ 2 * … -/ linear_combination this
  --> this : 0 ≤ ∫ (x : Ω), ∫ (y : Ω), … ∂μ ∂μ + ∫ (x : Ω), ∫ (y : Ω), k * (pap L w X y * ⟪v, q y⟫) ∂μ ∂μ + ∫ (x : Ω), ∫ (y : Ω), … ∂μ ∂μ
  --> ⊢ BM fun p => ⟪v, v⟫
  bm [h.bpap, h.btwo, h.bL.comp, b1.comp, b2.comp]

set_option maxHeartbeats 1000000 in
theorem OK.percus (h : OK L w ν) (hz : 0 ≤ z) (p q : Ω → H) (m : H) {a b c κ ψ : Ω → Ω → ℝ} {E : Ω → ℝ} {z' v l σ S ka kb : ℝ} (sf : Soft ka kb)
    (σ0 : 0 ≤ σ) (hl : ∀ x y, l = 0 ∨ l = 1 ∧ c x y = 2 * κ x y) (bψ : BK ψ) (hψ : ∀ x y, ψ x y ∈ Icc 0 (w x y))
    (hS : ∀ x, ∫ y, ψ x y ∂μ ≤ S)
    (bpp : BK fun x y => ⟪p x, p y⟫) (bpq : BK fun x y => ⟪p x, q y⟫) (bqq : BK fun x y => ⟪q x, q y⟫)
    (bp : BM fun x => ⟪m, p x⟫) (bq : BM fun x => ⟪m, q x⟫) (ba : BK a) (bb : BK b) (bc : BK c) (bκ : BK κ)
    (sκ : ∀ x y, κ x y = κ y x) (bE : BM E) (E0 : ∀ x, 0 ≤ E x)
    (hc : ∀ x y, Cond (a x y - exp (-w x y) * (⟪p x, p y⟫ + 2 * ⟪p x, q y⟫ - 2 * kb * σ * ψ x y) - ⟪q x, q y⟫)
      (b x y - ⟪q x, q y⟫ * L x y) (L x y) ν (c x y) (κ x y))
    (hE : ∀ x, ∀ u ∈ Icc 0 1, z' + z * (⟪p x, p x⟫ / 2 - (⟪m, p x⟫ + ⟪m, q x⟫) + ka * z * σ * S + σ * (1 - u)) -
      z ^ 2 * ((1 - l + l * u) * ∫ y, κ x y ∂μ) ≤ E x)
    (e : EX μ L w z (fun _ X => z' * ∫ x, pap L w X x ∂μ +
      -z ^ 2 / 2 * ∫ x, ∫ y, two L w X x y (a x y) (b x y) ∂μ ∂μ) v) :
    v ≤ (⟪m, m⟫ / 2 + z ^ 2 / 2 * ∫ x, ∫ y, 2 * κ x y - c x y ∂μ ∂μ + ∫ x, E x ∂μ) * Xi μ L w z := by
  obtain ⟨v1, e1, f1⟩ := h.gnz1 (μ := μ) (z := z) bpp ((BM.const (-2)).mul bp)
  --> v1 : ℝ
  --> e1 : EX μ L w z (fun x X => ∫ (x_1 : Ω), pap L w X x_1 * (-2 * ⟪m, p x_1⟫ + ⟪p x_1, p x_1⟫) ∂μ + ∑ j, ∫ (y : Ω), pap L w X y * ⟪p (X j), p y⟫ ∂μ) v1
  --> f1 : EX μ L w z (fun x X => ∑ i, (-2 * ⟪m, p (X i)⟫ + ∑ j, ⟪p (X j), p (X i)⟫)) (z * v1)
  obtain ⟨v2, e2, f2⟩ := h.gnz2 (μ := μ) (z := z) bpp
  --> v2 : ℝ
  --> e2 : EX μ L w z (fun x X => ∫ (x_1 : Ω), ∫ (y : Ω), two L w X x_1 y (rexp (-w x_1 y) * ⟪p x_1, p y⟫) 0 ∂μ ∂μ) v2
  --> f2 : EX μ L w z (fun x X => ∑ j, ∫ (y : Ω), pap L w X y * ⟪p (X j), p y⟫ ∂μ) (z * v2)
  obtain ⟨v3, e3, f3⟩ := h.gnz2 (μ := μ) (z := z) bpq
  --> v3 : ℝ
  --> e3 : EX μ L w z (fun x X => ∫ (x_1 : Ω), ∫ (y : Ω), two L w X x_1 y (rexp (-w x_1 y) * ⟪p x_1, q y⟫) 0 ∂μ ∂μ) v3
  --> f3 : EX μ L w z (fun x X => ∑ j, ∫ (y : Ω), pap L w X y * ⟪p (X j), q y⟫ ∂μ) (z * v3)
  obtain ⟨v4, e4, f4⟩ := h.gnz2 (μ := μ) (z := z) bψ
  --> v4 : ℝ
  --> e4 : EX μ L w z (fun x X => ∫ (x_1 : Ω), ∫ (y : Ω), two L w X x_1 y (rexp (-w x_1 y) * ψ x_1 y) 0 ∂μ ∂μ) v4
  --> f4 : EX μ L w z (fun x X => ∑ j, ∫ (y : Ω), pap L w X y * ψ (X j) y ∂μ) (z * v4)
  obtain ⟨v5, e5, f5⟩ := h.gnz1 (μ := μ) (z := z) (K := fun _ _ => 0) (BM.const 0) (BM.const S)
  --> v5 : ℝ
  --> e5 : EX μ L w z (fun x X => ∫ (x_1 : Ω), pap L w X x_1 * (S + 0) ∂μ + ∑ j, ∫ (y : Ω), pap L w X y * 0 ∂μ) v5
  --> f5 : EX μ L w z (fun x X => ∑ i, (S + ∑ j, 0)) (z * v5)
  refine le_trans (le_of_eq (by ring)) (h.mono hz (h.add e <| h.add (f4.smul (kb * z * σ)) <| h.add (e4.smul (-kb * z ^ 2 * σ)) <|
    h.add (f5.smul (-ka * z * σ)) <| h.add (e5.smul (ka * z ^ 2 * σ)) <| h.add (f1.smul (-1 / 2)) <| h.add (e1.smul (z / 2)) <|
    h.add (f2.smul (-z / 2)) <| h.add (e2.smul (z ^ 2 / 2)) <| h.add (f3.smul (-z)) (e3.smul (z ^ 2)))
    (h.const _) fun N X => ?_)
  --> N : ℕ;  X : Fin N → Ω  ⊢ (long)
  clear e e1 e2 e3 e4 e5 f1 f2 f3 f4 f5
  have ka0 := sf.1
  --> ka0 : 0 ≤ ka  ⊢ (long)
  have bu : BM (uu w X) := by unfold uu; /-> ⊢ BM fun x => rexp (-∑ i, w x (X i)) -/ bm [h.bw.comp]
  have k6 : ∫ x, kb * ∑ j, pap L w X x * ψ (X j) x ∂μ ≤ ∫ x, pap L w X x * (1 - uu w X x) + ka * ∑ j, ψ (X j) x ∂μ := by
    refine integral_mono (by bm [h.bpap, bψ.comp]) (by bm [h.bpap, bψ.comp]) fun x => ?_
    --> x : Ω  ⊢ kb * ∑ j, pap L w X x * ψ (X j) x ≤ pap L w X x * (1 - uu w X x) + ka * ∑ j, ψ (X j) x
    simp only [← Finset.mul_sum]
    --> ⊢ kb * (pap L w X x * ∑ i, ψ (X i) x) ≤ pap L w X x * (1 - uu w X x) + ka * ∑ i, ψ (X i) x
    exact sf.2.2 (h.pap_pos X x).le (mul_le_of_le_one_right (exp_pos _).le (sub_le_self _ ((h.pd_sch X).diag x)))
      (exp_le_exp.2 (neg_le_neg (Finset.sum_le_sum fun j _ => (hψ _ _).2.trans_eq (h.ws _ _))))
      (Finset.sum_nonneg fun _ _ => (hψ _ _).1)
  rw [integral_add (by bm [h.bpap]) (by bm [bψ.comp]), integral_const_mul, integral_const_mul,
    integral_finsetSum _ (by bm [h.bpap, bψ.comp]), integral_finsetSum _ (by bm [bψ.comp])] at k6
  --> k6 : kb * ∑ i, ∫ (a : Ω), pap L w X a * ψ (X i) a ∂μ ≤ ∫ (a : Ω), pap L w X a * (1 - uu w X a) ∂μ + ka * ∑ i, ∫ (a : Ω), ψ (X i) a ∂μ
  --> ⊢ (long)
  have k7 := Finset.sum_le_sum (s := .univ) fun j _ => hS (X j)
  --> k7 : ∑ i, ∫ (y : Ω), ψ (X i) y ∂μ ≤ ∑ i, S  ⊢ (long)
  have k1 := h.square (μ := μ) (z := z) X (∑ i, p (X i) - m) q
    (by simp only [inner_sub_left, sum_inner]; bm [bpq.comp]) bqq
  --> k1 : 0 ≤ ⟪∑ i, p (X i) - m, ∑ i, p (X i) - m⟫ + 2 * z * ∫ (x : Ω), pap L w X x * ⟪∑ i, p (X i) - m, q x⟫ ∂μ + z ^ 2 * ∫ (x : Ω), ∫ (y : Ω), two L w X x y ⟪q x, q y⟫ (⟪q x, q y⟫ * L x y) ∂μ ∂μ
  --> ⊢ (long)
  have k2 : ⟪∑ i, p (X i) - m, ∑ i, p (X i) - m⟫ = ⟪m, m⟫ + ∑ i, (-2 * ⟪m, p (X i)⟫ + ∑ j, ⟪p (X j), p (X i)⟫) := by
    rw [real_inner_sub_sub_self, real_inner_comm m]
    --> ⊢ ⟪∑ i, p (X i), ∑ i, p (X i)⟫ - 2 * ⟪m, ∑ i, p (X i)⟫ + ⟪m, m⟫ = …
    simp only [Finset.sum_add_distrib, ← Finset.mul_sum, ← sum_inner, ← inner_sum]; /-> ⊢ … = ⟪m, m⟫ + (-2 * ⟪m, ∑ i, p (X i)⟫ + ⟪∑ i, p (X i), ∑ i, p (X i)⟫) -/ ring
  have k3 : ∫ x, pap L w X x * ⟪∑ i, p (X i) - m, q x⟫ ∂μ =
      ∑ j, ∫ y, pap L w X y * ⟪p (X j), q y⟫ ∂μ - ∫ x, pap L w X x * ⟪m, q x⟫ ∂μ := by
    simp only [inner_sub_left, sum_inner, mul_sub, Finset.mul_sum]
    --> ⊢ ∫ (x : Ω), ∑ i, pap L w X x * ⟪p (X i), q x⟫ - pap L w X x * ⟪m, q x⟫ ∂μ = …
    rw [integral_sub, integral_finsetSum]; /-> ⊢ ∀ i ∈ Finset.univ, Integrable (fun a => pap L w X a * ⟪p (X i), q a⟫) μ -/ bm [h.bpap, bpq.comp]
  rw [k2, k3] at k1
  --> k1 : 0 ≤ ⟪m, m⟫ + ∑ i, (-2 * ⟪m, p (X i)⟫ + ∑ j, ⟪p (X j), p (X i)⟫) + 2 * z * (∑ j, ∫ (y : Ω), pap L w X y * ⟪p (X j), q y⟫ ∂μ - ∫ (x : Ω), pap L w X x * ⟪m, q x⟫ ∂μ) + …
  --> ⊢ (long)
  have k4 : ∫ x, ∫ y, pap L w X x * (1 - l + l * uu w X x) * κ x y + pap L w X y * (1 - l + l * uu w X y) * κ y x +
      -2 * kb * σ * two L w X x y (exp (-w x y) * ψ x y) 0 + two L w X x y (exp (-w x y) * ⟪p x, p y⟫) 0 +
      2 * two L w X x y (exp (-w x y) * ⟪p x, q y⟫) 0 + two L w X x y ⟪q x, q y⟫ (⟪q x, q y⟫ * L x y) ∂μ ∂μ ≤
      ∫ x, ∫ y, two L w X x y (a x y) (b x y) + (2 * κ x y - c x y) ∂μ ∂μ := by
    refine ii_mono (fun x y => ?_) ?_ ?_
    --> x y : Ω
    --> ⊢ pap L w X x * (1 - l + l * uu w X x) * κ x y + pap L w X y * (1 - l + l * uu w X y) * κ y x + -2 * kb * σ * two L w X x y (rexp (-w x y) * ψ x y) 0 + two L w X x y (rexp (-w x y) * ⟪p x, p y⟫) 0 + 2 * two L w X x y (rexp (-w x y) * ⟪p x, q y⟫) 0 + two L w X x y ⟪q x, q y⟫ (⟪q x, q y⟫ * L x y) ≤ two L w X x y (a x y) (b x y) + (2 * κ x y - c x y)
    · have := h.apriori2 X x y (hc x y) (hl x y)
      --> this : c x y - 2 * κ x y + pap L w X x * (1 - l + l * uu w X x) * κ x y + pap L w X y * (1 - l + l * uu w X y) * κ x y ≤ two L w X x y (a x y - rexp (-w x y) * (⟪p x, p y⟫ + 2 * ⟪p x, q y⟫ - 2 * kb * σ * ψ x y) - ⟪q x, q y⟫) (b x y - ⟪q x, q y⟫ * L x y)
      rw [sκ y x]; unfold two at *; /-> k1 : 0 ≤ … + z ^ 2 * ∫ (x : Ω), ∫ (y : Ω), uu w X x * uu w X y * (⟪q x, q y⟫ * ((1 - sch L X x x) * (1 - sch L X y y) - (L x y - sch L X x y) ^ 2) + ⟪q x, q y⟫ * L x y * (L x y - sch L X x y)) ∂μ ∂μ;  this : … ≤ uu w X x * uu w X y * (… * ((1 - sch L X x x) * (1 - sch L X y y) - (L x y - sch L X x y) ^ 2) + (b x y - ⟪q x, q y⟫ * L x y) * (L x y - sch L X x y))  ⊢ (long) -/ linear_combination this
    bm [h.bpap, h.btwo, h.bL.comp, bκ.comp, bu.comp, bψ.comp, h.bw.comp, bpp.comp, bpq.comp, bqq.comp, ba.comp, bb.comp, bc.comp]
  have k5 : ∫ x, z' * pap L w X x + z * σ * (pap L w X x * (1 - uu w X x)) + ka * z ^ 2 * σ * (pap L w X x * S) + z / 2 * (pap L w X x * (-2 * ⟪m, p x⟫ + ⟪p x, p x⟫)) +
      -z * (pap L w X x * ⟪m, q x⟫) + -z ^ 2 * (pap L w X x * (1 - l + l * uu w X x) * ∫ y, κ x y ∂μ) ∂μ ≤ ∫ x, E x ∂μ := by
    refine integral_mono (by bm [h.bpap, bpp.comp, bκ.comp]) bE.int fun x => ?_
    --> x : Ω
    --> ⊢ z' * pap L w X x + z * σ * (pap L w X x * (1 - uu w X x)) + ka * z ^ 2 * σ * (pap L w X x * S) + z / 2 * (pap L w X x * (-2 * ⟪m, p x⟫ + ⟪p x, p x⟫)) + -z * (pap L w X x * ⟪m, q x⟫) + -z ^ 2 * (pap L w X x * (1 - l + l * uu w X x) * ∫ (y : Ω), κ x y ∂μ) ≤ E x
    linear_combination mul_le_mul_of_nonneg_left (hE x (uu w X x) ⟨(exp_pos _).le, h.uu_le X x⟩) (h.pap_pos X x).le +
      mul_le_mul_of_nonneg_left (h.pap_le X x) (E0 x)
  rw [ii_add, ii_add, ii_add, ii_add, ii_add, ii_add, ii_swap (f := fun x y => pap L w X y * (1 - l + l * uu w X y) * κ y x)] at k4
  --> k4 : ∫ (x : Ω), ∫ (y : Ω), … ∂μ ∂μ + ∫ (y : Ω), ∫ (x : Ω), … ∂μ ∂μ + ∫ (x : Ω), ∫ (y : Ω), … ∂μ ∂μ + ∫ (x : Ω), ∫ (y : Ω), … ∂μ ∂μ + ∫ (x : Ω), ∫ (y : Ω), … ∂μ ∂μ + ∫ (x : Ω), ∫ (y : Ω), … ∂μ ∂μ ≤ ∫ (x : Ω), ∫ (y : Ω), two L w X x y (a x y) (b x y) ∂μ ∂μ + ∫ (x : Ω), ∫ (y : Ω), 2 * κ x y - c x y ∂μ ∂μ
  --> ⊢ (long)
  rw [integral_add, integral_add, integral_add, integral_add, integral_add] at k5
  --> k5 : ∫ (a : Ω), z' * pap L w X a ∂μ + ∫ (a : Ω), z * σ * (pap L w X a * (1 - uu w X a)) ∂μ + ∫ (a : Ω), ka * z ^ 2 * σ * (pap L w X a * S) ∂μ + ∫ (a : Ω), z / 2 * (pap L w X a * (-2 * ⟪m, p a⟫ + ⟪p a, p a⟫)) ∂μ + ∫ (a : Ω), -z * (pap L w X a * ⟪m, q a⟫) ∂μ + ∫ (a : Ω), -z ^ 2 * (pap L w X a * (1 - l + l * uu w X a) * ∫ (y : Ω), κ a y ∂μ) ∂μ ≤ ∫ (x : Ω), E x ∂μ
  --> ⊢ (long)
  · simp only [integral_const_mul] at k4 k5
    --> k4 : ∫ (x : Ω), … * ∫ (a : Ω), κ x a ∂μ ∂μ + ∫ (x : Ω), pap L w X x * (1 - l + l * uu w X x) * ∫ (a : Ω), κ x a ∂μ ∂μ + -2 * kb * σ * ∫ (a : Ω), ∫ (a_1 : Ω), two L w X a a_1 (rexp (-w a a_1) * ψ a a_1) 0 ∂μ ∂μ + … + 2 * ∫ (a : Ω), ∫ (a_1 : Ω), two L w X a a_1 (rexp (-w a a_1) * ⟪p a, q a_1⟫) 0 ∂μ ∂μ + … ≤ …
    --> k5 : z' * ∫ (a : Ω), pap L w X a ∂μ + z * σ * ∫ (a : Ω), pap L w X a * (1 - uu w X a) ∂μ + ka * z ^ 2 * σ * ∫ (a : Ω), pap L w X a * S ∂μ + z / 2 * ∫ (a : Ω), pap L w X a * (-2 * ⟪m, p a⟫ + ⟪p a, p a⟫) ∂μ + -z * ∫ (a : Ω), pap L w X a * ⟪m, q a⟫ ∂μ + -z ^ 2 * ∫ (a : Ω), … * ∫ (y : Ω), κ a y ∂μ ∂μ ≤ ∫ (x : Ω), E x ∂μ
    --> ⊢ (long)
    simp only [mul_zero, integral_zero, Finset.sum_const_zero, add_zero]
    linear_combination k1 / 2 + z ^ 2 / 2 * k4 + k5 + z * σ * k6 + ka * z * σ * k7
  --> k5 : ∫ (a : Ω), z' * pap L w X a + z * σ * (pap L w X a * (1 - uu w X a)) ∂μ + ∫ (a : Ω), ka * z ^ 2 * σ * (pap L w X a * S) ∂μ + ∫ (a : Ω), z / 2 * (pap L w X a * (-2 * ⟪m, p a⟫ + ⟪p a, p a⟫)) ∂μ + ∫ (a : Ω), -z * (pap L w X a * ⟪m, q a⟫) ∂μ + ∫ (a : Ω), -z ^ 2 * (pap L w X a * (1 - l + l * uu w X a) * ∫ (y : Ω), κ a y ∂μ) ∂μ ≤ ∫ (x : Ω), E x ∂μ
  --> ⊢ Integrable (fun a => z' * pap L w X a) μ
  bm [h.bpap, h.btwo, h.bL.comp, bκ.comp, bu.comp, bψ.comp, h.bw.comp, bpp.comp, bpq.comp, bqq.comp, ba.comp, bb.comp, bc.comp]

lemma OK.pd_qf (h : OK L w ν) (X : Fin N → Ω) : PD (qf L X) := fun ι _ Y => by
  --> ⊢ (of fun i j => qf L X (Y i) (Y j)).PosSemidef
  have := (h.posDef X).inv.posSemidef.conjTranspose_mul_mul_same (of fun i a => Y a (X i))
  --> this : ((of fun i a => Y a (X i))ᴴ * (mat L X)⁻¹ * of fun i a => Y a (X i)).PosSemidef
  rw [Matrix.mul_assoc] at this; /-> this : ((of fun i a => Y a (X i))ᴴ * ((mat L X)⁻¹ * of fun i a => Y a (X i))).PosSemidef -/ exact this

lemma OK.qf_le (h : OK L w ν) (X : Fin N → Ω) {f : Ω → ℝ} {C : ℝ} (hf : ∀ x, |f x| ≤ C) :
    qf L X f f ≤ N * C ^ 2 / ν := by
  unfold qf
  --> ⊢ ((fun i => f (X i)) ⬝ᵥ (mat L X)⁻¹ *ᵥ fun i => f (X i)) ≤ ↑N * C ^ 2 / ν
  have e : mat L X *ᵥ ((mat L X)⁻¹ *ᵥ fun i => f (X i)) = fun i => f (X i) := by
    rw [mulVec_mulVec, mul_nonsing_inv _ (h.posDef X).det_pos.ne'.isUnit, one_mulVec]
  generalize ((mat L X)⁻¹ *ᵥ fun i => f (X i)) = v at *
  --> v : Fin N → ℝ;  e : mat L X *ᵥ v = fun i => f (X i)  ⊢ (fun i => f (X i)) ⬝ᵥ v ≤ ↑N * C ^ 2 / ν
  have h1 : ν * (v ⬝ᵥ v) ≤ (fun i => f (X i)) ⬝ᵥ v := by
    rw [← e, h.mat_eq, dotProduct_comm (_ *ᵥ _), add_mulVec, dotProduct_add]
    --> ⊢ ν * v ⬝ᵥ v ≤ v ⬝ᵥ (of fun i j => L (X i) (X j)) *ᵥ v + v ⬝ᵥ (Matrix.diagonal fun x => ν) *ᵥ v
    simpa using (h.pd _ X).dotProduct_mulVec_nonneg v
  have h2 : ∑ i, (2 * ν * (f (X i) * v i) - ν ^ 2 * (v i * v i)) ≤ ∑ i : Fin N, C ^ 2 := by
    refine Finset.sum_le_sum fun i _ => ?_
    --> i : Fin N;  x✝ : i ∈ Finset.univ  ⊢ 2 * ν * (f (X i) * v i) - ν ^ 2 * (v i * v i) ≤ C ^ 2
    nlinarith [sq_nonneg (f (X i) - ν * v i), abs_le.1 (hf (X i))]
  simp only [Finset.sum_sub_distrib, ← Finset.mul_sum, dotProduct, Fin.sum_const, nsmul_eq_mul] at *
  --> h1 : ν * ∑ i, v i * v i ≤ ∑ x, f (X x) * v x
  --> h2 : 2 * ν * ∑ i, f (X i) * v i - ν ^ 2 * ∑ i, v i * v i ≤ ↑N * C ^ 2
  --> ⊢ ∑ x, f (X x) * v x ≤ ↑N * C ^ 2 / ν
  rw [le_div_iff₀ h.ν0]; /-> ⊢ (∑ x, f (X x) * v x) * ν ≤ ↑N * C ^ 2 -/ nlinarith [h.ν0]

lemma OK.solve_cons (h : OK L w ν) (X : Fin N → Ω) (f : Ω → ℝ) (x : Ω) :
    (1 - sch L X x x) * ∑ j, (mat L (vecCons x X))⁻¹ 0 j * f (vecCons x X j) = f x - qf L X (L x) f := by
  have hA := (h.posDef X).det_pos.ne'
  --> hA : (mat L X).det ≠ 0
  have := congrFun (det_smul_inv_mulVec_eq_cramer _ (fun j => f (vecCons x X j))
    (h.posDef (vecCons x X)).det_pos.ne'.isUnit) 0
  --> this : ((mat L (vecCons x X)).det • (mat L (vecCons x X))⁻¹ *ᵥ fun j => f (vecCons x X j)) 0 = (mat L (vecCons x X)).cramer (fun j => f (vecCons x X j)) 0
  rw [cramer_apply, h.det_cons, det_border1 _ _ hA (by simp [mat]), Pi.smul_apply, smul_eq_mul, mul_assoc] at this
  --> this : (mat L X).det * ((1 - sch L X x x) * ((mat L (vecCons x X))⁻¹ *ᵥ fun j => f (vecCons x X j)) 0) = (mat L X).det * ((mat L (vecCons x X)).updateCol 0 (fun j => f (vecCons x X j)) 0 0 - (fun j => (mat L (vecCons x X)).updateCol 0 (fun j => f (vecCons x X j)) 0 j.succ) ⬝ᵥ (mat L X)⁻¹ *ᵥ fun i => (mat L (vecCons x X)).updateCol 0 (fun j => f (vecCons x X j)) i.succ 0)
  refine (mul_left_cancel₀ hA this).trans ?_
  --> ⊢ ((mat L (vecCons x X)).updateCol 0 (fun j => f (vecCons x X j)) 0 0 - (fun j => (mat L (vecCons x X)).updateCol 0 (fun j => f (vecCons x X j)) 0 j.succ) ⬝ᵥ (mat L X)⁻¹ *ᵥ fun i => (mat L (vecCons x X)).updateCol 0 (fun j => f (vecCons x X j)) i.succ 0) = f x - qf L X (L x) f
  simp [qf, mat, (Fin.succ_ne_zero _).symm]

theorem OK.thomson (h : OK L (fun _ _ => 0) ν) (hz : 0 ≤ z) {K : Ω → Ω → ℝ} (bK : BK K) {v : ℝ}
    (e : EX μ L (fun _ _ => 0) z (fun _ X => ∫ x, pap L (fun _ _ => 0) X x ∂μ) v) :
    v ≤ (μ.real univ - z * ∫ x, ∫ y, K x y * (2 * L x y - K x y - z * ∫ u, K x u * L u y ∂μ) ∂μ ∂μ) *
      Xi μ L (fun _ _ => 0) z := by
  obtain ⟨f, hf⟩ : ∃ f : Ω → Ω → ℝ, ∀ x y, 2 * L x y - K x y - z * ∫ u, K x u * L u y ∂μ = f x y := ⟨_, fun _ _ => rfl⟩
  have bf : BK f := by simp only [BK, ← hf]; /-> ⊢ BM fun p => 2 * L p.1 p.2 - K p.1 p.2 - z * ∫ (u : Ω), K p.1 u * L u p.2 ∂μ -/ bm [bK.comp, h.bL.comp]
  simp only [hf]
  --> ⊢ v ≤ (μ.real univ - z * ∫ (x : Ω), ∫ (y : Ω), K x y * f x y ∂μ ∂μ) * Xi μ L (fun x x_1 => 0) z
  obtain ⟨C, hC⟩ := bf.b; obtain ⟨D, hD⟩ := bK.b
  --> C : ℝ;  hC : ∀ (x : Ω × Ω), |f x.1 x.2| ≤ C;  D : ℝ;  hD : ∀ (x : Ω × Ω), |K x.1 x.2| ≤ D
  have hp (N) (X : Fin N → Ω) (x) : pap L (fun _ _ => 0) X x = 1 - sch L X x x := by simp [pap, uu]
  --> hp : ∀ (N : ℕ) (X : Fin N → Ω) (x : Ω), pap L (fun x x_1 => 0) X x = 1 - sch L X x x
  obtain ⟨v1, e1⟩ : ∃ v, EX μ L (fun _ _ => 0) z (fun _ X => ∫ x, ∫ y, K x y * (f x y - qf L X (L y) (f x)) ∂μ ∂μ) v := by
    refine ⟨_, by simp only [qf_eq]; bm [h.binv, bK.comp, bf.comp, h.bL.comp], Summable.hasSum ?_⟩
    --> ⊢ Summable (term μ L (fun x x_1 => 0) z fun x X => …)
    refine (h.summable (μ := μ) (z := z * 2) (F := fun N X => ∫ x, ∫ y, K x y * (f x y - qf L X (L y) (f x)) / 2 ^ N ∂μ ∂μ)
      fun N X => abs_int_le fun x => abs_int_le (C := D * (C + (1 + C ^ 2 / ν) / 2)) fun y => ?_).congr fun N => ?_
    --> N : ℕ;  X : Fin N → Ω;  x y : Ω
    --> ⊢ |K x y * (f x y - qf L X (L y) (f x)) / 2 ^ N| ≤ D * (C + (1 + C ^ 2 / ν) / 2)
    · have h1 : qf L X (L y) (L y) ≤ 1 := by have := h.sch_le X y; unfold sch at this; /-> this : ν ≤ 1 - qf L X (L y) (L y) -/ linarith [h.ν0]
      have h2 : (N : ℝ) ≤ 2 ^ N := by exact_mod_cast Nat.lt_two_pow_self.le
      have h3 : (1 : ℝ) ≤ 2 ^ N := one_le_pow₀ one_le_two
      have C0 := (abs_nonneg _).trans (hC (x, y)); have := h.ν0
      --> C0 : 0 ≤ C;  this : 0 < ν
      rw [mul_div_assoc, abs_mul]
      --> ⊢ |K x y| * |(f x y - qf L X (L y) (f x)) / 2 ^ N| ≤ D * (C + (1 + C ^ 2 / ν) / 2)
      refine mul_le_mul (hD (x, y)) ?_ (abs_nonneg _) ((abs_nonneg _).trans (hD (x, y)))
      --> ⊢ |(f x y - qf L X (L y) (f x)) / 2 ^ N| ≤ C + (1 + C ^ 2 / ν) / 2
      grw [abs_div, abs_sub, (h.pd_qf X).abs, h1, h.qf_le X fun y => hC (x, y), hC (x, y)]
      --> ⊢ (C + (1 + ↑N * C ^ 2 / ν) / 2) / |2 ^ N| ≤ C + (1 + C ^ 2 / ν) / 2
      rw [abs_pow, _root_.abs_two, div_le_iff₀ (by positivity)]
      --> ⊢ C + (1 + ↑N * C ^ 2 / ν) / 2 ≤ (C + (1 + C ^ 2 / ν) / 2) * 2 ^ N
      linear_combination (C + 1 / 2) * h3 + C ^ 2 / ν / 2 * h2
    --> N : ℕ
    --> ⊢ term μ L (fun x x_1 => 0) (z * 2) (fun N X => ∫ (x : Ω), ∫ (y : Ω), K x y * (f x y - qf L X (L y) (f x)) / 2 ^ N ∂μ ∂μ) N = term μ L (fun x x_1 => 0) z (fun x X => …) N
    · simp only [term, integral_div, ← mul_div_assoc, mul_pow]; /-> ⊢ (z ^ N * 2 ^ N / ↑N.factorial * ∫ (a : Fin N → Ω), wt L (fun x x_1 => 0) a * ∫ (a_1 : Ω), ∫ (a_2 : Ω), K a_1 a_2 * (f a_1 a_2 - qf L a (L a_2) (f a_1)) ∂μ ∂μ ∂pw μ N) / 2 ^ N = z ^ N / ↑N.factorial * ∫ (X : Fin N → Ω), wt L (fun x x_1 => 0) X * ∫ (x : Ω), ∫ (y : Ω), … ∂μ ∂μ ∂pw μ N -/ field_simp
  --> v1 : ℝ
  --> e1 : EX μ L (fun x x_1 => 0) z (fun x X => ∫ (x_1 : Ω), ∫ (y : Ω), K x_1 y * (f x_1 y - qf L X (L y) (f x_1)) ∂μ ∂μ) v1
  have e2 := h.gnz (fun _ i X => ∫ x, K x (X i) * ∑ j, (mat L X)⁻¹ i j * f x (X j) ∂μ)
    (by bm [h.binv, bK.comp, bf.comp])
    (fun N σ i X => by
      --> N : ℕ;  σ : Equiv.Perm (Fin N);  i : Fin N;  X : Fin N → Ω
      --> ⊢ ∫ (x : Ω), K x ((X ∘ ⇑σ) i) * ∑ j, (mat L (X ∘ ⇑σ))⁻¹ i j * f x ((X ∘ ⇑σ) j) ∂μ = ∫ (x : Ω), K x (X (σ i)) * ∑ j, (mat L X)⁻¹ (σ i) j * f x (X j) ∂μ
      simp only [mat_perm, inv_submatrix_equiv]; congr with x
      --> x : Ω  ⊢ K x ((X ∘ ⇑σ) i) * ∑ x_1, (mat L X)⁻¹.submatrix (⇑σ) (⇑σ) i x_1 * f x ((X ∘ ⇑σ) x_1) = …
      exact congrArg _ (Fintype.sum_equiv σ _ _ fun _ => rfl))
    (e1.congr fun N X => by
      --> N : ℕ;  X : Fin N → Ω
      --> ⊢ ∫ (x : Ω), ∫ (y : Ω), K x y * (f x y - qf L X (L y) (f x)) ∂μ ∂μ = ∫ (x : Ω), pap L (fun x x_1 => 0) X x * ∫ (x_1 : Ω), K x_1 (vecCons x X 0) * ∑ j, (mat L (vecCons x X))⁻¹ 0 j * f x_1 (vecCons x X j) ∂μ ∂μ
      rw [ii_swap (by simp only [qf_eq]; /-> ⊢ BM fun p => K p.1 p.2 * (f p.1 p.2 - ∑ i, ∑ j, (mat L X)⁻¹ i j * (L p.2 (X i) * f p.1 (X j))) -/ bm [bK.comp, bf.comp, h.bL.comp])]
      --> ⊢ ∫ (y : Ω), ∫ (x : Ω), … ∂μ ∂μ = …
      simp only [hp, ← integral_const_mul, mul_left_comm _ (K _ _), h.solve_cons, cons_val_zero])
  --> e2 : EX μ L (fun x x_1 => 0) z (fun N X => ∑ i, ∫ (x : Ω), K x (X i) * ∑ j, (mat L X)⁻¹ i j * f x (X j) ∂μ) (z * v1)
  refine le_trans (le_of_eq (by ring)) (h.mono hz (h.add e <| h.add e2 (e1.smul (-z))) (h.const _) fun N X => ?_)
  --> N : ℕ;  X : Fin N → Ω
  --> ⊢ ∫ (x : Ω), pap L (fun x x_1 => 0) X x ∂μ + (∑ i, ∫ (x : Ω), K x (X i) * ∑ j, (mat L X)⁻¹ i j * f x (X j) ∂μ + -z * ∫ (x : Ω), ∫ (y : Ω), K x y * (f x y - qf L X (L y) (f x)) ∂μ ∂μ) ≤ μ.real univ - …
  clear e e1 e2
  have key (x) : pap L (fun _ _ => 0) X x + (∑ i, K x (X i) * ∑ j, (mat L X)⁻¹ i j * f x (X j) +
      -z * ∫ y, K x y * (f x y - qf L X (L y) (f x)) ∂μ) ≤ 1 - z * ∫ y, K x y * f x y ∂μ := by
    have h1 : ∫ y, K x y * qf L X (L y) (f x) ∂μ = ∑ i, (∫ u, K x u * L u (X i) ∂μ) * ∑ j, (mat L X)⁻¹ i j * f x (X j) := by
      simp only [← integral_mul_const]
      --> ⊢ … = ∑ x_1, ∫ (a : Ω), K x a * L a (X x_1) * ∑ j, (mat L X)⁻¹ x_1 j * f x (X j) ∂μ
      rw [← integral_finsetSum _ (by bm [bK.comp, h.bL.comp])]
      --> ⊢ … = ∫ (a : Ω), ∑ i, K x a * L a (X i) * ∑ j, (mat L X)⁻¹ i j * f x (X j) ∂μ
      simp only [mul_assoc, ← Finset.mul_sum]; /-> ⊢ … = ∫ (a : Ω), K x a * ∑ i, L a (X i) * ∑ j, (mat L X)⁻¹ i j * f x (X j) ∂μ -/ rfl
    have h2 : ∑ i, K x (X i) * ∑ j, (mat L X)⁻¹ i j * f x (X j) + z * ∫ y, K x y * qf L X (L y) (f x) ∂μ =
        2 * qf L X (L x) (f x) - qf L X (f x) (f x) := by
      rw [h1]; simp only [qf, dotProduct, mulVec]
      --> ⊢ … + z * ∑ i, (∫ (u : Ω), K x u * L u (X i) ∂μ) * ∑ j, (mat L X)⁻¹ i j * f x (X j) = 2 * ∑ x_1, L x (X x_1) * ∑ x_2, (mat L X)⁻¹ x_1 x_2 * f x (X x_2) - ∑ x_1, f x (X x_1) * ∑ x_2, (mat L X)⁻¹ x_1 x_2 * f x (X x_2)
      rw [Finset.mul_sum, Finset.mul_sum, ← Finset.sum_add_distrib, ← Finset.sum_sub_distrib]
      --> ⊢ ∑ x_1, (K x (X x_1) * ∑ j, (mat L X)⁻¹ x_1 j * f x (X j) + z * ((∫ (u : Ω), K x u * L u (X x_1) ∂μ) * ∑ j, (mat L X)⁻¹ x_1 j * f x (X j))) = ∑ x_1, (2 * (L x (X x_1) * …) - …)
      refine Finset.sum_congr rfl fun i _ => ?_
      --> i : Fin N;  x✝ : i ∈ Finset.univ
      --> ⊢ K x (X i) * ∑ j, (mat L X)⁻¹ i j * f x (X j) + z * ((∫ (u : Ω), K x u * L u (X i) ∂μ) * ∑ j, (mat L X)⁻¹ i j * f x (X j)) = 2 * (L x (X i) * ∑ x_1, (mat L X)⁻¹ i x_1 * f x (X x_1)) - f x (X i) * ∑ x_1, (mat L X)⁻¹ i x_1 * f x (X x_1)
      rw [← hf x (X i)]; /-> ⊢ … = … - (2 * L x (X i) - K x (X i) - z * ∫ (u : Ω), K x u * L u (X i) ∂μ) * … -/ ring
    simp only [mul_sub]
    --> ⊢ pap L (fun x x_1 => 0) X x + (… + -z * ∫ (y : Ω), K x y * f x y - K x y * qf L X (L y) (f x) ∂μ) ≤ 1 - z * ∫ (y : Ω), K x y * f x y ∂μ
    rw [integral_sub (by bm [bK.comp, bf.comp]) (by simp only [qf_eq]; bm [bK.comp, h.bL.comp]), hp, sch]
    --> ⊢ 1 - qf L X (L x) (L x) + (… + -z * (∫ (a : Ω), K x a * f x a ∂μ - ∫ (a : Ω), K x a * qf L X (L a) (f x) ∂μ)) ≤ 1 - z * ∫ (y : Ω), K x y * f x y ∂μ
    linarith [(abs_le.1 ((h.pd_qf X).abs (L x) (f x))).2]
  --> key : ∀ (x : Ω), pap L (fun x x_1 => 0) X x + (∑ i, K x (X i) * ∑ j, (mat L X)⁻¹ i j * f x (X j) + -z * ∫ (y : Ω), K x y * (f x y - qf L X (L y) (f x)) ∂μ) ≤ 1 - z * ∫ (y : Ω), K x y * f x y ∂μ
  have := integral_mono (μ := μ) ?_ ?_ key
  --> this : ∫ (x : Ω), pap L (fun x x_1 => 0) X x + (∑ i, K x (X i) * ∑ j, (mat L X)⁻¹ i j * f x (X j) + -z * ∫ (y : Ω), K x y * (f x y - qf L X (L y) (f x)) ∂μ) ∂μ ≤ ∫ (x : Ω), 1 - z * ∫ (y : Ω), K x y * f x y ∂μ ∂μ
  rw [integral_add, integral_add, integral_sub, integral_finsetSum, integral_const_mul, integral_const_mul] at this
  --> this : ∫ (a : Ω), pap L (fun x x_1 => 0) X a ∂μ + (∑ i, ∫ (a : Ω), K a (X i) * ∑ j, (mat L X)⁻¹ i j * f a (X j) ∂μ + -z * ∫ (a : Ω), ∫ (y : Ω), K a y * (f a y - qf L X (L y) (f a)) ∂μ ∂μ) ≤ ∫ (a : Ω), 1 ∂μ - z * ∫ (a : Ω), ∫ (y : Ω), K a y * f a y ∂μ ∂μ
  · simpa using this
  --> this : ∫ (a : Ω), pap L (fun x x_1 => 0) X a ∂μ + (∫ (a : Ω), ∑ i, K a (X i) * ∑ j, (mat L X)⁻¹ i j * f a (X j) ∂μ + ∫ (a : Ω), -z * ∫ (y : Ω), K a y * (f a y - qf L X (L y) (f a)) ∂μ ∂μ) ≤ ∫ (a : Ω), 1 ∂μ - ∫ (a : Ω), z * ∫ (y : Ω), K a y * f a y ∂μ ∂μ
  --> ⊢ ∀ i ∈ Finset.univ, Integrable (fun a => K a (X i) * ∑ j, (mat L X)⁻¹ i j * f a (X j)) μ
  all_goals (try simp only [qf_eq]); bm [h.bpap, bK.comp, bf.comp, h.bL.comp]
end HEG
end

/-! ## The Golden–Thompson inequality for fermions, from Kosaki's variational formula -/
noncomputable section
namespace HEG
open Real Filter Topology Set
open scoped RealInnerProductSpace FourierTransform

lemma fub {α : Type} [MeasurableSpace α] {μ : Measure α} [SFinite μ] {k F : ℝ → ℝ → ℝ}
    (hk : Measurable fun p : ℝ × ℝ => k p.1 p.2) (hd : ∀ u, ∀ t ∈ Ici (0 : ℝ), HasDerivAt (F u) (k u t) t)
    (hl : ∀ u, Tendsto (F u) atTop (𝓝 0)) (hs : ∀ u, (∀ t ∈ Ioi (0 : ℝ), 0 ≤ k u t) ∨ ∀ t ∈ Ioi (0 : ℝ), k u t ≤ 0)
    {f x : α → ℝ} (hf : Measurable f) (hx : Measurable x) (hi : Integrable (fun a => f a * F (x a) 0) μ) :
    IntegrableOn (fun t => ∫ a, f a * k (x a) t ∂μ) (Ioi 0) ∧
      ∫ t in Ioi 0, ∫ a, f a * k (x a) t ∂μ = -∫ a, f a * F (x a) 0 ∂μ := by
  have h1 (u) : IntegrableOn (k u) (Ioi 0) := (hs u).elim
    (fun h => integrableOn_Ioi_deriv_of_nonneg' (hd u) h (hl u)) fun h => integrableOn_Ioi_deriv_of_nonpos' (hd u) h (hl u)
  have h2 (u) : ∫ t in Ioi 0, k u t = -F u 0 := by
    rw [integral_Ioi_of_hasDerivAt_of_tendsto' (hd u) (h1 u) (hl u), zero_sub]
  have h3 (u) : ∫ t in Ioi 0, |k u t| = |F u 0| := by
    rw [← abs_neg (F u 0), ← h2]
    --> ⊢ ∫ (t : ℝ) in Ioi 0, |k u t| = |∫ (t : ℝ) in Ioi 0, k u t|
    rcases hs u with h | h
    --> h : ∀ t ∈ Ioi 0, 0 ≤ k u t
    · rw [abs_of_nonneg (setIntegral_nonneg measurableSet_Ioi h)]
      --> ⊢ ∫ (t : ℝ) in Ioi 0, |k u t| = ∫ (x : ℝ) in Ioi 0, k u x ∂volume
      exact setIntegral_congr_fun measurableSet_Ioi fun t ht => abs_of_nonneg (h t ht)
    --> h : ∀ t ∈ Ioi 0, k u t ≤ 0
    · rw [abs_of_nonpos (setIntegral_nonpos measurableSet_Ioi h), ← integral_neg]
      --> ⊢ ∫ (t : ℝ) in Ioi 0, |k u t| = ∫ (a : ℝ) in Ioi 0, -k u a ∂volume
      exact setIntegral_congr_fun measurableSet_Ioi fun t ht => abs_of_nonpos (h t ht)
  have h4 : Integrable (fun p : α × ℝ => f p.1 * k (x p.1) p.2) (μ.prod (volume.restrict (Ioi 0))) := by
    refine (integrable_prod_iff ((hf.comp measurable_fst).mul
      (hk.comp ((hx.comp measurable_fst).prodMk measurable_snd))).aestronglyMeasurable).2
      ⟨ae_of_all _ fun a => (h1 (x a)).const_mul (f a), ?_⟩
    --> ⊢ Integrable (fun x_1 => ∫ (y : ℝ) in Ioi 0, ‖(f ∘ Prod.fst * (fun p => k p.1 p.2) ∘ fun a => ((x ∘ Prod.fst) a, a.2)) (x_1, y)‖ ∂volume) μ
    simpa [integral_const_mul, h3] using hi.norm
  refine ⟨h4.integral_prod_right, ?_⟩
  --> ⊢ ∫ (t : ℝ) in Ioi 0, ∫ (a : α), f a * k (x a) t ∂μ = -∫ (a : α), f a * F (x a) 0 ∂μ
  rw [← integral_integral_swap (f := fun a t => f a * k (x a) t) h4]
  --> ⊢ ∫ (x_1 : α), ∫ (y : ℝ) in Ioi 0, f x_1 * k (x x_1) y ∂μ = -∫ (a : α), f a * F (x a) 0 ∂μ
  simp [integral_const_mul, h2, integral_neg]

lemma fub1 {α : Type} [MeasurableSpace α] {μ : Measure α} [SFinite μ]
    {f x : α → ℝ} (hi : Integrable (fun a => f a * x a) μ) (hf : Measurable f) (hx : Measurable x) :
    IntegrableOn (fun t => ∫ a, f a * ((exp (x a) + t)⁻¹ - (1 + t)⁻¹) ∂μ) (Ioi 0) ∧
      ∫ t in Ioi 0, ∫ a, f a * ((exp (x a) + t)⁻¹ - (1 + t)⁻¹) ∂μ = -∫ a, f a * x a ∂μ := by
  have := fub (μ := μ) (k := fun u t => (exp u + t)⁻¹ - (1 + t)⁻¹) (F := fun u t => log (exp u + t) - log (1 + t))
    (by fun_prop) (fun u t (ht : 0 ≤ t) => ?_) (fun u => ?_) (fun u => ?_) hf hx (by simpa using hi)
  --> this : IntegrableOn (fun t => ∫ (a : α), f a * ((rexp (x a) + t)⁻¹ - (1 + t)⁻¹) ∂μ) (Ioi 0) volume ∧ ∫ (t : ℝ) in Ioi 0, ∫ (a : α), f a * ((rexp (x a) + t)⁻¹ - (1 + t)⁻¹) ∂μ = -∫ (a : α), f a * (log (rexp (x a) + 0) - log (1 + 0)) ∂μ
  · simpa using this
  --> u t : ℝ;  ht : 0 ≤ t
  --> ⊢ HasDerivAt (fun t => log (rexp u + t) - log (1 + t)) ((rexp u + t)⁻¹ - (1 + t)⁻¹) t
  · exact ((((hasDerivAt_id' t).const_add (exp u)).log (by positivity)).fun_sub
      (((hasDerivAt_id' t).const_add 1).log (by positivity))).congr_deriv (by simp)
  --> u : ℝ  ⊢ Tendsto (fun t => log (rexp u + t) - log (1 + t)) atTop (𝓝 0)
  · simpa [add_comm] using (tendsto_log_comp_add_sub_log (exp u)).sub (tendsto_log_comp_add_sub_log 1)
  --> u : ℝ  ⊢ (∀ t ∈ Ioi 0, 0 ≤ (rexp u + t)⁻¹ - (1 + t)⁻¹) ∨ ∀ t ∈ Ioi 0, (rexp u + t)⁻¹ - (1 + t)⁻¹ ≤ 0
  · refine (le_total (exp u) 1).imp (fun h t (ht : 0 < t) => ?_) fun h t (ht : 0 < t) => ?_
    --> h : rexp u ≤ 1;  t : ℝ;  ht : 0 < t  ⊢ 0 ≤ (rexp u + t)⁻¹ - (1 + t)⁻¹
    · rw [sub_nonneg]; /-> ⊢ (1 + t)⁻¹ ≤ (rexp u + t)⁻¹ -/ gcongr
    --> h : 1 ≤ rexp u;  t : ℝ;  ht : 0 < t
    · rw [sub_nonpos]; /-> ⊢ (rexp u + t)⁻¹ ≤ (1 + t)⁻¹ -/ gcongr

lemma fub2 {α : Type} [MeasurableSpace α] {μ : Measure α} [SFinite μ]
    {f x : α → ℝ} (hi : Integrable (fun a => f a * exp (-x a)) μ) (hf : Measurable f) (hx : Measurable x) :
    IntegrableOn (fun t => ∫ a, f a * (exp (x a) + t)⁻¹ ^ 2 ∂μ) (Ioi 0) ∧
      ∫ t in Ioi 0, ∫ a, f a * (exp (x a) + t)⁻¹ ^ 2 ∂μ = ∫ a, f a * exp (-x a) ∂μ := by
  have := fub (μ := μ) (k := fun u t => (exp u + t)⁻¹ ^ 2) (F := fun u t => -(exp u + t)⁻¹)
    (by fun_prop) (fun u t (ht : 0 ≤ t) => ?_) (fun u => ?_) (fun u => .inl fun _ _ => sq_nonneg _) hf hx
    (by simpa [exp_neg] using hi)
  --> this : IntegrableOn (fun t => ∫ (a : α), f a * (rexp (x a) + t)⁻¹ ^ 2 ∂μ) (Ioi 0) volume ∧ ∫ (t : ℝ) in Ioi 0, ∫ (a : α), f a * (rexp (x a) + t)⁻¹ ^ 2 ∂μ = -∫ (a : α), f a * -(rexp (x a) + 0)⁻¹ ∂μ
  · simpa [exp_neg, integral_neg] using this
  --> u t : ℝ;  ht : 0 ≤ t  ⊢ HasDerivAt (fun t => -(rexp u + t)⁻¹) ((rexp u + t)⁻¹ ^ 2) t
  · exact (((hasDerivAt_id' t).const_add (exp u)).fun_inv (by positivity)).fun_neg.congr_deriv (by simp [neg_div])
  --> u : ℝ  ⊢ Tendsto (fun t => -(rexp u + t)⁻¹) atTop (𝓝 0)
  · simpa using (tendsto_atTop_add_const_left atTop (exp u) tendsto_id).inv_tendsto_atTop.neg

section
variable {V : Type} [NormedAddCommGroup V] [InnerProductSpace ℝ V] [FiniteDimensional ℝ V]
  [MeasurableSpace V] [BorelSpace V] {f g : V → ℝ}

def Nice (f : V → ℝ) : Prop := ContDiff ℝ (⊤ : ℕ∞) f ∧ HasCompactSupport f
def FT (f : V → ℝ) : V → ℂ := 𝓕 fun x => (f x : ℂ)
def Nice.S (h : Nice f) : SchwartzMap V ℂ :=
  (h.2.comp_left Complex.ofReal_zero).toSchwartzMap (Complex.ofRealCLM.contDiff.comp h.1)
lemma Nice.FT_eq (h : Nice f) : FT f = ⇑(𝓕 h.S : SchwartzMap V ℂ) := rfl
lemma Nice.cFT (h : Nice f) : Continuous (FT f) := (𝓕 h.S).continuous
lemma Nice.int (h : Nice f) (hg : Continuous g) : Integrable fun x => f x * g x :=
  (h.1.continuous.mul hg).integrable_of_hasCompactSupport h.2.mul_right
lemma Nice.int2 (h : Nice f) (hg : Continuous g) : Integrable fun x => f x ^ 2 * g x := by
  simpa [sq, mul_assoc] using h.int (h.1.continuous.mul hg)

lemma Nice.planch (hf : Nice f) (hg : Nice g) :
    Integrable (fun P => ⟪FT f P, FT g P⟫) ∧ ∫ P, ⟪FT f P, FT g P⟫ = ∫ x, f x * g x := by
  have i (a b : SchwartzMap V ℂ) : Integrable fun P => inner ℂ (a P) (b P) := by
    have := (a.memLp 2 volume).norm.integrable_mul (b.memLp 2 volume).norm
    --> this : Integrable ((fun x => ‖a x‖) * fun x => ‖b x‖) volume
    exact this.mono' (a.continuous.inner b.continuous).aestronglyMeasurable (ae_of_all _ fun P => norm_inner_le_norm _ _)
  refine ⟨(i (𝓕 hf.S) (𝓕 hg.S)).re, (integral_re (i (𝓕 hf.S) (𝓕 hg.S))).trans ?_⟩
  --> ⊢ RCLike.re (∫ (x : V), inner ℂ ((𝓕 hf.S) x) ((𝓕 hg.S) x)) = ∫ (x : V), f x * g x
  rw [SchwartzMap.integral_inner_fourier_fourier, ← integral_re (i _ _)]
  --> ⊢ ∫ (x : V), RCLike.re (inner ℂ (hf.S x) (hg.S x)) = ∫ (x : V), f x * g x
  congr with x
  --> x : V  ⊢ RCLike.re (inner ℂ (hf.S x) (hg.S x)) = f x * g x
  change RCLike.re (inner ℂ (f x : ℂ) (g x : ℂ)) = _
  --> ⊢ RCLike.re (inner ℂ ↑(f x) ↑(g x)) = f x * g x
  simp [mul_comm]
lemma Nice.planch2 (hf : Nice f) :
    Integrable (fun P => ‖FT f P‖ ^ 2) ∧ ∫ P, ‖FT f P‖ ^ 2 = ∫ x, f x ^ 2 := by
  simpa only [real_inner_self_eq_norm_sq, ← sq] using hf.planch hf
lemma Nice.der (hf : Nice f) (v : V) : Nice fun x => fderiv ℝ f x v :=
  ⟨(hf.1.fderiv_right (by simp)).clm_apply contDiff_const, hf.2.fderiv_apply ℝ v⟩
open LineDeriv in
lemma Nice.FT_der (hf : Nice f) (v P : V) :
    ‖FT (fun x => fderiv ℝ f x v) P‖ ^ 2 = 4 * π ^ 2 * (‖FT f P‖ ^ 2 * ⟪P, v⟫ ^ 2) := by
  have : (hf.der v).S = ∂_{v} hf.S := by
    ext x; rw [SchwartzMap.lineDerivOp_apply_eq_fderiv]
    --> x : V  ⊢ ⋯.S x = (fderiv ℝ (⇑hf.S) x) v
    have := (Complex.ofRealCLM.hasFDerivAt.comp x (hf.1.differentiable (by simp) x).hasFDerivAt).fderiv
    --> this : fderiv ℝ (⇑Complex.ofRealCLM ∘ f) x = Complex.ofRealCLM ∘SL fderiv ℝ f x
    exact (congrArg (· v) this).symm
  --> this : ⋯.S = ∂_{v} hf.S
  rw [(hf.der v).FT_eq, this, SchwartzMap.fourier_lineDerivOp_eq, hf.FT_eq]
  --> ⊢ ‖((2 * ↑π * Complex.I) • (SchwartzMap.smulLeftCLM ℂ fun x => ⟪x, v⟫) (𝓕 hf.S)) P‖ ^ 2 = 4 * π ^ 2 * (‖(𝓕 hf.S) P‖ ^ 2 * ⟪P, v⟫ ^ 2)
  have t : (inner ℝ · v).HasTemperateGrowth := ((innerSL ℝ).flip v).hasTemperateGrowth
  simp [t, mul_pow]; /-> ⊢ 2 ^ 2 * π ^ 2 * (⟪P, v⟫ ^ 2 * ‖(𝓕 hf.S) P‖ ^ 2) = 4 * π ^ 2 * (‖(𝓕 hf.S) P‖ ^ 2 * ⟪P, v⟫ ^ 2) -/ ring
lemma Nice.kin (hf : Nice f) {ι : Type} [Fintype ι] (b : OrthonormalBasis ι ℝ V) :
    Integrable (fun P => ‖FT f P‖ ^ 2 * ‖P‖ ^ 2) ∧
      ∫ x, ∑ i, fderiv ℝ f x (b i) ^ 2 = 4 * π ^ 2 * ∫ P, ‖FT f P‖ ^ 2 * ‖P‖ ^ 2 := by
  have e (P) : ∑ i, ‖FT (fun x => fderiv ℝ f x (b i)) P‖ ^ 2 = 4 * π ^ 2 * (‖FT f P‖ ^ 2 * ‖P‖ ^ 2) := by
    simp only [hf.FT_der, ← Finset.mul_sum, b.sum_sq_inner_left]
  have i (i) (_ : i ∈ Finset.univ) := (hf.der (b i)).planch2.1
  --> i : ∀ i ∈ Finset.univ, Integrable (fun P => ‖FT (fun x => (fderiv ℝ f x) (b i)) P‖ ^ 2) volume
  constructor
  --> ⊢ Integrable (fun P => ‖FT f P‖ ^ 2 * ‖P‖ ^ 2) volume
  · refine ((integrable_finsetSum _ i).div_const (4 * π ^ 2)).congr (ae_of_all _ fun P => ?_)
    --> P : V
    --> ⊢ (fun x => (∑ i, ‖FT (fun x => (fderiv ℝ f x) (b i)) x‖ ^ 2) / (4 * π ^ 2)) P = (fun P => ‖FT f P‖ ^ 2 * ‖P‖ ^ 2) P
    simp only [e]; /-> ⊢ 4 * π ^ 2 * (‖FT f P‖ ^ 2 * ‖P‖ ^ 2) / (4 * π ^ 2) = ‖FT f P‖ ^ 2 * ‖P‖ ^ 2 -/ field_simp
  --> ⊢ ∫ (x : V), ∑ i, (fderiv ℝ f x) (b i) ^ 2 = 4 * π ^ 2 * ∫ (P : V), ‖FT f P‖ ^ 2 * ‖P‖ ^ 2
  · simp only [← integral_const_mul, ← e]
    --> ⊢ ∫ (x : V), ∑ i, (fderiv ℝ f x) (b i) ^ 2 = ∫ (a : V), ∑ i, ‖FT (fun x => (fderiv ℝ f x) (b i)) a‖ ^ 2
    rw [integral_finsetSum _ i, integral_finsetSum _ fun i _ => by simpa using (hf.der (b i)).int2 (continuous_const (y := 1))]
    --> ⊢ ∑ i, ∫ (a : V), (fderiv ℝ f a) (b i) ^ 2 = ∑ i, ∫ (a : V), ‖FT (fun x => (fderiv ℝ f x) (b i)) a‖ ^ 2
    exact Finset.sum_congr rfl fun i _ => (hf.der (b i)).planch2.2.symm
lemma Nice.normsq (hf : Nice f) (P : V) :
    ‖FT f P‖ ^ 2 = (∫ x, f x * cos (-2 * π * ⟪x, P⟫)) ^ 2 + (∫ x, f x * sin (-2 * π * ⟪x, P⟫)) ^ 2 := by
  have c := hf.1.continuous
  --> c : Continuous[PseudoMetricSpace.toUniformSpace.toTopologicalSpace, _] f
  have i : Integrable fun v => Complex.exp (↑(-2 * π * ⟪v, P⟫) * Complex.I) • (f v : ℂ) :=
    Continuous.integrable_of_hasCompactSupport (by fun_prop) (hf.2.comp_left Complex.ofReal_zero).mul_left
  have h1 := integral_re i; have h2 := integral_im i
  --> h1 : ∫ (x : V), RCLike.re (Complex.exp (↑(-2 * π * ⟪x, P⟫) * Complex.I) • ↑(f x)) = RCLike.re (∫ (x : V), Complex.exp (↑(-2 * π * ⟪x, P⟫) * Complex.I) • ↑(f x))
  --> h2 : ∫ (x : V), RCLike.im (Complex.exp (↑(-2 * π * ⟪x, P⟫) * Complex.I) • ↑(f x)) = RCLike.im (∫ (x : V), Complex.exp (↑(-2 * π * ⟪x, P⟫) * Complex.I) • ↑(f x))
  simp only [RCLike.re_to_complex, RCLike.im_to_complex] at h1 h2
  --> h1 : ∫ (x : V), ….re = ….re;  h2 : ∫ (x : V), ….im = ….im
  rw [FT, fourier_eq', Complex.sq_norm, Complex.normSq_apply, ← h1, ← h2]
  --> ⊢ ((∫ (x : V), (Complex.exp (↑(-2 * π * ⟪x, P⟫) * Complex.I) • ↑(f x)).re) * ∫ (x : V), (Complex.exp (↑(-2 * π * ⟪x, P⟫) * Complex.I) • ↑(f x)).re) + (∫ (x : V), (Complex.exp (↑(-2 * π * ⟪x, P⟫) * Complex.I) • ↑(f x)).im) * ∫ (x : V), (Complex.exp (↑(-2 * π * ⟪x, P⟫) * Complex.I) • ↑(f x)).im = …
  simp only [smul_eq_mul, Complex.re_mul_ofReal, Complex.im_mul_ofReal, Complex.exp_ofReal_mul_I_re,
    Complex.exp_ofReal_mul_I_im, sq, mul_comm (f _)]
lemma Nice.intG (hf : Nice f) {k : ℝ} (hk : 0 < k) : Integrable fun P => exp (-k * ‖P‖ ^ 2) * ‖FT f P‖ ^ 2 :=
  hf.planch2.1.bdd_mul (c := 1) (Continuous.aestronglyMeasurable (by fun_prop)) (ae_of_all _ fun P => by simp; /-> ⊢ 0 ≤ k * ‖P‖ ^ 2 -/ positivity)
lemma Nice.res (hf : Nice f) {U : V → ℝ} (hU : ContDiff ℝ (⊤ : ℕ∞) U) {t : ℝ} (ht : 0 < t) :
    Nice fun x => f x * (exp (U x) + t)⁻¹ :=
  ⟨hf.1.mul ((hU.exp.add contDiff_const).inv fun x => by positivity), hf.2.mul_right⟩

lemma Nice.kosaki (hf : Nice f) (h1 : ∫ x, f x ^ 2 = 1) {U : V → ℝ} (hU : ContDiff ℝ (⊤ : ℕ∞) U) {k : ℝ} (hk : 0 < k) :
    ∃ D : ℝ → ℝ, IntegrableOn D (Ioi 0) ∧
      ∫ t in Ioi 0, D t = exp (-(k * (∫ P, ‖FT f P‖ ^ 2 * ‖P‖ ^ 2) + ∫ x, f x ^ 2 * U x)) ∧
      ∀ t > 0, D t ≤ ∫ P, exp (-k * ‖P‖ ^ 2) * ‖FT (fun x => f x * (exp (U x) + t)⁻¹) P‖ ^ 2 := by
  generalize hE : k * _ + _ = E
  --> E : ℝ;  hE : (k * ∫ (P : V), ‖FT f P‖ ^ 2 * ‖P‖ ^ 2) + ∫ (x : V), f x ^ 2 * U x = E
  --> ⊢ ∃ D, IntegrableOn D (Ioi 0) volume ∧ ∫ (t : ℝ) in Ioi 0, D t = rexp (-E) ∧ …
  have cf := hf.1.continuous; have cU := hU.continuous; have cF := hf.cFT
  --> cf : Continuous[PseudoMetricSpace.toUniformSpace.toTopologicalSpace, _] f
  --> cU : Continuous[PseudoMetricSpace.toUniformSpace.toTopologicalSpace, _] U
  --> cF : Continuous[PseudoMetricSpace.toUniformSpace.toTopologicalSpace, _] (FT f)
  have i0 := (hf.kin (stdOrthonormalBasis ℝ V)).1.const_mul (-k)
  --> i0 : Integrable (fun x => -k * (‖FT f x‖ ^ 2 * ‖x‖ ^ 2)) volume
  have e0 (P) : ‖FT f P‖ ^ 2 * (-k * ‖P‖ ^ 2 + E) = -k * (‖FT f P‖ ^ 2 * ‖P‖ ^ 2) + ‖FT f P‖ ^ 2 * E := by ring
  have e1 (x) : f x ^ 2 * exp (U x) * exp (-U x) = f x ^ 2 * 1 := by simp [mul_assoc, ← exp_add]
  have a := fub1 (hf.int2 cU) (by fun_prop) (by fun_prop)
  --> a : IntegrableOn (fun t => ∫ (a : V), f a ^ 2 * ((rexp (U a) + t)⁻¹ - (1 + t)⁻¹)) (Ioi 0) volume ∧ ∫ (t : ℝ) in Ioi 0, ∫ (a : V), f a ^ 2 * ((rexp (U a) + t)⁻¹ - (1 + t)⁻¹) = -∫ (a : V), f a ^ 2 * U a
  have b := fub2 (μ := volume) (f := fun x => f x ^ 2 * exp (U x)) (x := U)
    (by simp only [e1]; exact hf.int2 continuous_const) (by fun_prop) (by fun_prop)
  --> b : IntegrableOn (fun t => ∫ (a : V), f a ^ 2 * rexp (U a) * (rexp (U a) + t)⁻¹ ^ 2) (Ioi 0) volume ∧ ∫ (t : ℝ) in Ioi 0, ∫ (a : V), f a ^ 2 * rexp (U a) * (rexp (U a) + t)⁻¹ ^ 2 = ∫ (a : V), f a ^ 2 * rexp (U a) * rexp (-U a)
  have c := fub1 (μ := volume) (f := fun P => ‖FT f P‖ ^ 2) (x := fun P => -k * ‖P‖ ^ 2 + E)
    (by simp only [e0]; exact i0.add (hf.planch2.1.mul_const E)) (by fun_prop) (by fun_prop)
  --> c : IntegrableOn (fun t => ∫ (a : V), ‖FT f a‖ ^ 2 * ((rexp (-k * ‖a‖ ^ 2 + E) + t)⁻¹ - (1 + t)⁻¹)) (Ioi 0) volume ∧ ∫ (t : ℝ) in Ioi 0, ∫ (a : V), ‖FT f a‖ ^ 2 * ((rexp (-k * ‖a‖ ^ 2 + E) + t)⁻¹ - (1 + t)⁻¹) = -∫ (a : V), ‖FT f a‖ ^ 2 * (-k * ‖a‖ ^ 2 + E)
  refine ⟨_, ((a.1.fun_add b.1).fun_sub c.1).const_mul (exp (-E)), ?_, fun t ht => ?_⟩
  --> ⊢ ∫ (t : ℝ) in Ioi 0, rexp (-E) * (((∫ (a : V), f a ^ 2 * ((rexp (U a) + t)⁻¹ - (1 + t)⁻¹)) + ∫ (a : V), f a ^ 2 * rexp (U a) * (rexp (U a) + t)⁻¹ ^ 2) - ∫ (a : V), ‖FT f a‖ ^ 2 * ((rexp (-k * ‖a‖ ^ 2 + E) + t)⁻¹ - (1 + t)⁻¹)) = rexp (-E)
  · rw [integral_const_mul, integral_sub (a.1.fun_add b.1) c.1, integral_add a.1 b.1, a.2, b.2, c.2]
    --> ⊢ rexp (-E) * (((-∫ (a : V), f a ^ 2 * U a) + ∫ (a : V), f a ^ 2 * rexp (U a) * rexp (-U a)) - -∫ (a : V), ‖FT f a‖ ^ 2 * (-k * ‖a‖ ^ 2 + E)) = rexp (-E)
    simp only [e0, e1, mul_one]
    --> ⊢ rexp (-E) * (((-∫ (a : V), f a ^ 2 * U a) + ∫ (a : V), f a ^ 2) - -∫ (a : V), -k * (‖FT f a‖ ^ 2 * ‖a‖ ^ 2) + ‖FT f a‖ ^ 2 * E) = rexp (-E)
    rw [integral_add i0 (hf.planch2.1.mul_const E), integral_const_mul, integral_mul_const, hf.planch2.2, h1]
    --> ⊢ rexp (-E) * ((-∫ (a : V), f a ^ 2 * U a) + 1 - -((-k * ∫ (a : V), ‖FT f a‖ ^ 2 * ‖a‖ ^ 2) + 1 * E)) = rexp (-E)
    linear_combination -exp (-E) * hE
  --> t : ℝ;  ht : t > 0
  --> ⊢ rexp (-E) * (((∫ (a : V), f a ^ 2 * ((rexp (U a) + t)⁻¹ - (1 + t)⁻¹)) + ∫ (a : V), f a ^ 2 * rexp (U a) * (rexp (U a) + t)⁻¹ ^ 2) - ∫ (a : V), ‖FT f a‖ ^ 2 * ((rexp (-k * ‖a‖ ^ 2 + E) + t)⁻¹ - (1 + t)⁻¹)) ≤ …
  clear a b c
  have hg := hf.res hU ht
  --> hg : Nice fun x => f x * (rexp (U x) + t)⁻¹
  have ch : Continuous fun x => (exp (U x) + t)⁻¹ := Continuous.inv₀ (by fun_prop) fun x => by positivity
  have p1 := hf.planch hg; have p2 := hg.planch2; have p3 := hf.planch2
  --> p1 : Integrable (fun P => ⟪FT f P, FT (fun x => f x * (rexp (U x) + t)⁻¹) P⟫) volume ∧ ∫ (P : V), ⟪FT f P, FT (fun x => f x * (rexp (U x) + t)⁻¹) P⟫ = ∫ (x : V), f x * (f x * (rexp (U x) + t)⁻¹)
  --> p2 : Integrable (fun P => ‖FT (fun x => f x * (rexp (U x) + t)⁻¹) P‖ ^ 2) volume ∧ ∫ (P : V), ‖FT (fun x => f x * (rexp (U x) + t)⁻¹) P‖ ^ 2 = ∫ (x : V), (f x * (rexp (U x) + t)⁻¹) ^ 2
  --> p3 : Integrable (fun P => ‖FT f P‖ ^ 2) volume ∧ ∫ (P : V), ‖FT f P‖ ^ 2 = ∫ (x : V), f x ^ 2
  have i1 : Integrable fun P => ‖FT f P‖ ^ 2 * ((exp (-k * ‖P‖ ^ 2 + E) + t)⁻¹ - (1 + t)⁻¹) := by
    refine p3.1.mul_bdd (c := t⁻¹ + ‖(1 + t)⁻¹‖) (Measurable.aestronglyMeasurable (by fun_prop))
      (ae_of_all _ fun P => norm_sub_le_of_le ?_ le_rfl)
    --> P : V  ⊢ ‖(rexp (-k * ‖P‖ ^ 2 + E) + t)⁻¹‖ ≤ t⁻¹
    rw [norm_of_nonneg (by positivity)]; /-> ⊢ (rexp (-k * ‖P‖ ^ 2 + E) + t)⁻¹ ≤ t⁻¹ -/ exact inv_anti₀ ht (le_add_of_nonneg_left (exp_pos _).le)
  have i2 := (hg.intG hk).const_mul (exp E)
  --> i2 : Integrable (fun x => rexp E * (rexp (-k * ‖x‖ ^ 2) * ‖FT (fun x => f x * (rexp (U x) + t)⁻¹) x‖ ^ 2)) volume
  have j := (p1.1.const_mul 2).sub' (p2.1.const_mul t)
  --> j : Integrable (fun a => 2 * ⟪FT f a, FT (fun x => f x * (rexp (U x) + t)⁻¹) a⟫ - t * ‖FT (fun x => f x * (rexp (U x) + t)⁻¹) a‖ ^ 2) volume
  have m := integral_mono (j.sub' (p3.1.mul_const (1 + t)⁻¹)) (i1.fun_add i2) fun P => by
    --> P : V
    --> ⊢ 2 * ⟪FT f P, …⟫ - t * ‖FT (fun x => f x * (rexp (U x) + t)⁻¹) P‖ ^ 2 - ‖FT f P‖ ^ 2 * (1 + t)⁻¹ ≤ ‖FT f P‖ ^ 2 * ((rexp (-k * ‖P‖ ^ 2 + E) + t)⁻¹ - (1 + t)⁻¹) + rexp E * (rexp (-k * ‖P‖ ^ 2) * ‖FT (fun x => f x * (rexp (U x) + t)⁻¹) P‖ ^ 2)
    have hs : 0 < exp (-k * ‖P‖ ^ 2 + E) + t := by positivity
    have := two_mul_le_add_mul_sq (a := ‖FT (fun x => f x * (exp (U x) + t)⁻¹) P‖) (b := ‖FT f P‖) hs
    --> this : 2 * ‖FT (fun x => f x * (rexp (U x) + t)⁻¹) P‖ * ‖FT f P‖ ≤ (rexp (-k * ‖P‖ ^ 2 + E) + t) * ‖FT (fun x => f x * (rexp (U x) + t)⁻¹) P‖ ^ 2 + (rexp (-k * ‖P‖ ^ 2 + E) + t)⁻¹ * ‖FT f P‖ ^ 2
    have := real_inner_le_norm (FT f P) (FT (fun x => f x * (exp (U x) + t)⁻¹) P)
    --> this : ⟪FT f P, FT (fun x => f x * (rexp (U x) + t)⁻¹) P⟫ ≤ ‖FT f P‖ * ‖FT (fun x => f x * (rexp (U x) + t)⁻¹) P‖
    simp only [exp_add] at *; /-> i1 : Integrable (fun P => ‖FT f P‖ ^ 2 * ((rexp (-k * ‖P‖ ^ 2) * rexp E + t)⁻¹ - (1 + t)⁻¹)) volume;  hs : 0 < rexp (-k * ‖P‖ ^ 2) * rexp E + t;  this : 2 * … * ‖FT f P‖ ≤ (rexp (-k * ‖P‖ ^ 2) * rexp E + t) * ‖FT (fun x => f x * (rexp (U x) + t)⁻¹) P‖ ^ 2 + (rexp (-k * ‖P‖ ^ 2) * rexp E + t)⁻¹ * ‖FT f P‖ ^ 2  ⊢ … ≤ ‖FT f P‖ ^ 2 * ((rexp (-k * ‖P‖ ^ 2) * rexp E + t)⁻¹ - (1 + t)⁻¹) + … -/ linarith
  --> m : ∫ (x : V), 2 * ⟪FT f x, FT (fun x => f x * (rexp (U x) + t)⁻¹) x⟫ - t * ‖FT (fun x => f x * (rexp (U x) + t)⁻¹) x‖ ^ 2 - ‖FT f x‖ ^ 2 * (1 + t)⁻¹ ≤ ∫ (x : V), ‖FT f x‖ ^ 2 * ((rexp (-k * ‖x‖ ^ 2 + E) + t)⁻¹ - (1 + t)⁻¹) + rexp E * (rexp (-k * ‖x‖ ^ 2) * ‖FT (fun x => f x * (rexp (U x) + t)⁻¹) x‖ ^ 2)
  rw [integral_sub j (p3.1.mul_const _), integral_sub (p1.1.const_mul 2) (p2.1.const_mul t), integral_add i1 i2,
    integral_const_mul, integral_const_mul, integral_const_mul, integral_mul_const, p1.2, p2.2, p3.2] at m
  --> m : ((2 * ∫ (x : V), f x * (f x * (rexp (U x) + t)⁻¹)) - t * ∫ (x : V), (f x * (rexp (U x) + t)⁻¹) ^ 2) - (∫ (x : V), f x ^ 2) * (1 + t)⁻¹ ≤ (∫ (a : V), ‖FT f a‖ ^ 2 * ((rexp (-k * ‖a‖ ^ 2 + E) + t)⁻¹ - (1 + t)⁻¹)) + rexp E * ∫ (a : V), rexp (-k * ‖a‖ ^ 2) * ‖FT (fun x => f x * (rexp (U x) + t)⁻¹) a‖ ^ 2
  have e : (∫ x, f x ^ 2 * ((exp (U x) + t)⁻¹ - (1 + t)⁻¹)) + ∫ x, f x ^ 2 * exp (U x) * (exp (U x) + t)⁻¹ ^ 2 =
      (2 * ∫ x, f x * (f x * (exp (U x) + t)⁻¹)) - (t * ∫ x, (f x * (exp (U x) + t)⁻¹) ^ 2) - (∫ x, f x ^ 2) * (1 + t)⁻¹ := by
    simp only [mul_comm (2 : ℝ), mul_comm t, ← integral_mul_const, sq, mul_assoc]
    --> ⊢ (∫ (x : V), f x * (f x * ((rexp (U x) + t)⁻¹ - (1 + t)⁻¹))) + ∫ (x : V), f x * (f x * (rexp (U x) * ((rexp (U x) + t)⁻¹ * (rexp (U x) + t)⁻¹))) = ((∫ (a : V), f a * (f a * ((rexp (U a) + t)⁻¹ * 2))) - ∫ (a : V), f a * ((rexp (U a) + t)⁻¹ * (f a * ((rexp (U a) + t)⁻¹ * t)))) - ∫ (a : V), f a * (f a * (1 + t)⁻¹)
    rw [← integral_add, ← integral_sub, ← integral_sub]
    --> ⊢ ∫ (a : V), f a * (f a * ((rexp (U a) + t)⁻¹ - (1 + t)⁻¹)) + f a * (f a * (rexp (U a) * ((rexp (U a) + t)⁻¹ * (rexp (U a) + t)⁻¹))) = ∫ (a : V), … - … - f a * (f a * (1 + t)⁻¹)
    · congr with x; field_simp; /-> x : V  ⊢ f x ^ 2 * ((rexp (U x) + t) * (1 + t - (rexp (U x) + t)) + rexp (U x) * (1 + t)) = f x ^ 2 * ((1 + t) * ((rexp (U x) + t) * 2 - t) - (rexp (U x) + t) ^ 2) -/ ring
    --> ⊢ Integrable (fun a => … - …) volume
    all_goals (try simp only [← mul_sub]); exact hf.int (by fun_prop (disch := intros; positivity))
  rw [e, exp_neg, inv_mul_le_iff₀ (exp_pos E)]; /-> ⊢ ((2 * ∫ (x : V), f x * (f x * (rexp (U x) + t)⁻¹)) - t * ∫ (x : V), (f x * (rexp (U x) + t)⁻¹) ^ 2) - (∫ (x : V), f x ^ 2) * (1 + t)⁻¹ - … ≤ rexp E * … -/ linarith

lemma gauss_cos {k : ℝ} (hk : 0 < k) (v : V) :
    Integrable (fun P : V => exp (-k * ‖P‖ ^ 2) * cos (-2 * π * ⟪v, P⟫)) ∧
    ∫ P : V, exp (-k * ‖P‖ ^ 2) * cos (-2 * π * ⟪v, P⟫) =
      (π / k) ^ (Module.finrank ℝ V / 2 : ℝ) * exp (-(π ^ 2 / k * ‖v‖ ^ 2)) := by
  have i := GaussianFourier.integrable_cexp_neg_mul_sq_norm_add (b := k) hk (-2 * π * Complex.I) v
  --> i : Integrable (fun v_1 => Complex.exp (-↑k * ↑‖v_1‖ ^ 2 + -2 * ↑π * Complex.I * ↑⟪v, v_1⟫)) volume
  have e (P : V) : exp (-k * ‖P‖ ^ 2) * cos (-2 * π * ⟪v, P⟫) =
      RCLike.re (Complex.exp (-k * ‖P‖ ^ 2 + -2 * π * Complex.I * ⟪v, P⟫)) := by
    simp [Complex.exp_re, sq]
  simp only [e]
  --> ⊢ Integrable (fun P => RCLike.re (Complex.exp (-↑k * ↑‖P‖ ^ 2 + -2 * ↑π * Complex.I * ↑⟪v, P⟫))) volume ∧ ∫ (P : V), RCLike.re (Complex.exp (-↑k * ↑‖P‖ ^ 2 + -2 * ↑π * Complex.I * ↑⟪v, P⟫)) = …
  refine ⟨i.re, ?_⟩
  --> ⊢ ∫ (P : V), RCLike.re (Complex.exp (-↑k * ↑‖P‖ ^ 2 + -2 * ↑π * Complex.I * ↑⟪v, P⟫)) = (π / k) ^ (↑(Module.finrank ℝ V) / 2) * rexp (-(π ^ 2 / k * ‖v‖ ^ 2))
  rw [integral_re i, GaussianFourier.integral_cexp_neg_mul_sq_norm_add hk]
  --> ⊢ RCLike.re ((↑π / ↑k) ^ (↑(Module.finrank ℝ V) / 2) * Complex.exp ((-2 * ↑π * Complex.I) ^ 2 * ↑‖v‖ ^ 2 / (4 * ↑k))) = …
  refine Eq.trans (congrArg Complex.re ?_) (Complex.ofReal_re _)
  --> ⊢ … * … = ↑(… * rexp (-(π ^ 2 / k * ‖v‖ ^ 2)))
  rw [Complex.ofReal_mul, Complex.ofReal_cpow (by positivity)]; push_cast; congr 2
  --> ⊢ (-2 * ↑π * Complex.I) ^ 2 * ↑‖v‖ ^ 2 / (4 * ↑k) = -(↑π ^ 2 / ↑k * ↑‖v‖ ^ 2)
  simp only [mul_pow, Complex.I_sq]; /-> ⊢ (-2) ^ 2 * ↑π ^ 2 * -1 * ↑‖v‖ ^ 2 / (4 * ↑k) = -(↑π ^ 2 / ↑k * ↑‖v‖ ^ 2) -/ ring

variable {m : ℕ} {ψ : Fin m → V → ℝ} {K : Set V}

lemma bessel (hψ : ∀ a, Nice (ψ a)) (ho : ∀ a b, ∫ x, ψ a x * ψ b x = if a = b then 1 else 0)
    (hK : IsCompact K) (hs : ∀ a, ∀ x ∉ K, ψ a x = 0) (hg : Continuous g) :
    ∑ a, (∫ x, ψ a x * g x) ^ 2 ≤ ∫ x in K, g x ^ 2 := by
  have cψ (a) := (hψ a).1.continuous
  --> cψ : ∀ (a : Fin m), Continuous[PseudoMetricSpace.toUniformSpace.toTopologicalSpace, _] (ψ a)
  have I {f : V → ℝ} (h : Continuous f) : Integrable f (volume.restrict K) := h.continuousOn.integrableOn_compact hK
  obtain ⟨c, hc⟩ : ∃ c : Fin m → ℝ, ∀ a, ∫ x, ψ a x * g x = c a := ⟨_, fun _ => rfl⟩
  have e {f : V → ℝ} (h : Continuous f) : ∫ x, (∑ a, c a * ψ a x) * f x = ∑ a, c a * ∫ x, ψ a x * f x := by
    simp only [Finset.sum_mul, mul_assoc, ← integral_const_mul]
    --> ⊢ ∫ (x : V), ∑ x_1, c x_1 * (ψ x_1 x * f x) = ∑ x, ∫ (a : V), c x * (ψ x a * f a)
    exact integral_finsetSum _ fun a _ => ((hψ a).int h).const_mul _
  have e2 (a) : ∫ x, ψ a x * ∑ b, c b * ψ b x = c a := by simp [mul_comm (ψ a _), e (cψ a), ho]
  refine le_trans (le_of_eq ?_) (integral_mono (f := fun x => (∑ a, c a * ψ a x) * (2 * g x - ∑ a, c a * ψ a x))
    (I (by fun_prop)) (I (by fun_prop)) fun x => by dsimp only; /-> x : V  ⊢ (∑ a, c a * ψ a x) * (2 * g x - ∑ a, c a * ψ a x) ≤ g x ^ 2 -/ nlinarith [sq_nonneg (g x - ∑ a, c a * ψ a x)])
  --> ⊢ ∑ a, (∫ (x : V), ψ a x * g x) ^ 2 = ∫ (x : V) in K, (∑ a, c a * ψ a x) * (2 * g x - ∑ a, c a * ψ a x)
  rw [setIntegral_eq_integral_of_forall_compl_eq_zero fun x hx => by simp [hs _ x hx], e (by fun_prop)]
  --> ⊢ ∑ a, (∫ (x : V), ψ a x * g x) ^ 2 = ∑ a, c a * ∫ (x : V), ψ a x * (2 * g x - ∑ a, c a * ψ a x)
  refine Finset.sum_congr rfl fun a _ => ?_
  --> a : Fin m;  x✝ : a ∈ Finset.univ
  --> ⊢ (∫ (x : V), ψ a x * g x) ^ 2 = c a * ∫ (x : V), ψ a x * (2 * g x - ∑ a, c a * ψ a x)
  simp only [mul_sub]
  --> ⊢ (∫ (x : V), ψ a x * g x) ^ 2 = c a * ∫ (x : V), ψ a x * (2 * g x) - ψ a x * ∑ a, c a * ψ a x
  rw [integral_sub ((hψ a).int (by fun_prop)) ((hψ a).int (by fun_prop))]
  --> ⊢ (∫ (x : V), ψ a x * g x) ^ 2 = c a * ((∫ (a_1 : V), ψ a a_1 * (2 * g a_1)) - ∫ (a_1 : V), ψ a a_1 * ∑ a, c a * ψ a a_1)
  simp only [e2, mul_left_comm _ (2 : ℝ), integral_const_mul, hc]; /-> ⊢ c a ^ 2 = c a * (2 * c a - c a) -/ ring

theorem golden (hψ : ∀ a, Nice (ψ a)) (ho : ∀ a b, ∫ x, ψ a x * ψ b x = if a = b then 1 else 0)
    (hK : IsCompact K) (hs : ∀ a, ∀ x ∉ K, ψ a x = 0) {U : V → ℝ} (hU : ContDiff ℝ (⊤ : ℕ∞) U) {k : ℝ} (hk : 0 < k)
    {Γ : Type} (G : Finset Γ) (T : Γ → V ≃ₗᵢ[ℝ] V) (s σ : Γ → ℝ) (h1 : ∑ g ∈ G, s g * σ g = 1)
    (hT : ∀ g ∈ G, ∀ a x, ψ a x = σ g * ψ a (T g x)) (hTU : ∀ g x, U (T g x) = U x) :
    ∑ a, exp (-(k * (∫ P, ‖FT (ψ a) P‖ ^ 2 * ‖P‖ ^ 2) + ∫ x, ψ a x ^ 2 * U x)) ≤
      ∫ x in K, (∑ g ∈ G, ∑ g' ∈ G, s g * s g' * ((π / k) ^ (Module.finrank ℝ V / 2 : ℝ) *
        exp (-(π ^ 2 / k * ‖T g x - T g' x‖ ^ 2)))) * exp (-U x) := by
  have I {f : V → ℝ} (h : Continuous f) : Integrable f (volume.restrict K) := h.continuousOn.integrableOn_compact hK
  have cU := hU.continuous
  --> cU : Continuous[PseudoMetricSpace.toUniformSpace.toTopologicalSpace, _] U
  choose D hD using fun a => (hψ a).kosaki (by simpa [sq] using ho a a) hU hk
  --> D : Fin m → ℝ → ℝ
  --> hD : ∀ (a : Fin m), IntegrableOn (D a) (Ioi 0) volume ∧ ∫ (t : ℝ) in Ioi 0, D a t = rexp (-((k * ∫ (P : V), ‖FT (ψ a) P‖ ^ 2 * ‖P‖ ^ 2) + ∫ (x : V), ψ a x ^ 2 * U x)) ∧ ∀ t > 0, D a t ≤ ∫ (P : V), rexp (-k * ‖P‖ ^ 2) * ‖FT (fun x => ψ a x * (rexp (U x) + t)⁻¹) P‖ ^ 2
  have b := fub2 (μ := volume.restrict K) (x := U) (f := fun x => ∑ g ∈ G, ∑ g' ∈ G, s g * s g' *
    ((π / k) ^ (Module.finrank ℝ V / 2 : ℝ) * exp (-(π ^ 2 / k * ‖T g x - T g' x‖ ^ 2)))) (I (by fun_prop))
    (Continuous.measurable (by fun_prop)) cU.measurable
  simp only [← fun a => (hD a).2.1]
  --> ⊢ ∑ x, ∫ (t : ℝ) in Ioi 0, D x t ≤ …
  rw [← b.2, ← integral_finsetSum _ fun a _ => (hD a).1]
  --> ⊢ ∫ (a : ℝ) in Ioi 0, ∑ i, D i a ∂volume ≤ ∫ (t : ℝ) in Ioi 0, ∫ (a : V) in K, (∑ g ∈ G, ∑ g' ∈ G, s g * s g' * (… * rexp (-(π ^ 2 / k * ‖(T g) a - (T g') a‖ ^ 2)))) * (rexp (U a) + t)⁻¹ ^ 2
  refine setIntegral_mono_on (integrable_finsetSum _ fun a _ => (hD a).1) b.1 measurableSet_Ioi fun t (ht : 0 < t) => ?_
  --> t : ℝ;  ht : 0 < t  ⊢ ∑ i, D i t ≤ …
  refine (Finset.sum_le_sum fun a _ => (hD a).2.2 t ht).trans ?_
  --> ⊢ ∑ i, ∫ (P : V), rexp (-k * ‖P‖ ^ 2) * ‖FT (fun x => ψ i x * (rexp (U x) + t)⁻¹) P‖ ^ 2 ≤ …
  clear b hD
  have hg (a) := (hψ a).res hU ht
  --> hg : ∀ (a : Fin m), Nice fun x => ψ a x * (rexp (U x) + t)⁻¹
  have ch : Continuous fun x => (exp (U x) + t)⁻¹ := Continuous.inv₀ (by fun_prop) fun x => by positivity
  obtain ⟨h, hh⟩ : ∃ h : V → ℝ, ∀ x, (exp (U x) + t)⁻¹ = h x := ⟨_, fun _ => rfl⟩
  have hTh (g x) : h (T g x) = h x := by simp only [← hh, hTU]
  simp only [hh] at hg ch ⊢
  --> hg : ∀ (a : Fin m), Nice fun x => ψ a x * h x
  --> ch : Continuous[PseudoMetricSpace.toUniformSpace.toTopologicalSpace, _] fun x => h x
  --> ⊢ ∑ x, ∫ (P : V), rexp (-k * ‖P‖ ^ 2) * ‖FT (fun x_1 => ψ x x_1 * h x_1) P‖ ^ 2 ≤ ∫ (a : V) in K, … * h a ^ 2
  have B {F : V → ℝ} (cF : Continuous F) :
      ∑ a, (∫ x, ψ a x * h x * F x) ^ 2 ≤ ∫ x in K, (h x * ∑ g ∈ G, s g * F (T g x)) ^ 2 := by
    refine le_trans (Finset.sum_congr rfl fun a _ => ?_).le (bessel hψ ho hK hs (by fun_prop))
    --> a : Fin m;  x✝ : a ∈ Finset.univ
    --> ⊢ (∫ (x : V), ψ a x * h x * F x) ^ 2 = (∫ (x : V), ψ a x * (h x * ∑ g ∈ G, s g * F ((T g) x))) ^ 2
    congr 1; simp only [Finset.mul_sum]
    --> ⊢ ∫ (x : V), ψ a x * h x * F x = ∫ (x : V), ∑ i ∈ G, ψ a x * (h x * (s i * F ((T i) x)))
    rw [integral_finsetSum _ fun g _ => (hψ a).int (by fun_prop), ← one_mul (integral _ _), ← h1, Finset.sum_mul]
    --> ⊢ ∑ i ∈ G, s i * σ i * ∫ (x : V), ψ a x * h x * F x = ∑ i ∈ G, ∫ (a_1 : V), ψ a a_1 * (h a_1 * (s i * F ((T i) a_1)))
    refine Finset.sum_congr rfl fun g hg => ?_
    --> g : Γ;  hg : g ∈ G
    --> ⊢ s g * σ g * ∫ (x : V), ψ a x * h x * F x = ∫ (a_1 : V), ψ a a_1 * (h a_1 * (s g * F ((T g) a_1)))
    rw [← integral_comp (T g), ← integral_const_mul]
    --> ⊢ ∫ (a_1 : V), s g * σ g * (ψ a ((T g) a_1) * h ((T g) a_1) * F ((T g) a_1)) = …
    congr with x; rw [hT g hg a x, hTh]; /-> x : V  ⊢ s g * σ g * (ψ a ((T g) x) * h x * F ((T g) x)) = σ g * ψ a ((T g) x) * (h x * (s g * F ((T g) x))) -/ ring
  let R (x P : V) := (∑ g ∈ G, ∑ g' ∈ G, s g * s g' * (exp (-k * ‖P‖ ^ 2) * cos (-2 * π * ⟪T g x - T g' x, P⟫))) * h x ^ 2
  have iR : Integrable (Function.uncurry R) ((volume.restrict K).prod volume) := by
    simp only [R, Function.uncurry_def, Finset.sum_mul]
    --> ⊢ Integrable (fun p => ∑ x ∈ G, ∑ i ∈ G, s x * s i * (rexp (-k * ‖p.2‖ ^ 2) * cos (-2 * π * ⟪(T x) p.1 - (T i) p.1, p.2⟫)) * h p.1 ^ 2) ((volume.restrict K).prod volume)
    refine integrable_finsetSum _ fun g _ => integrable_finsetSum _ fun g' _ => ?_
    --> g : Γ;  x✝¹ : g ∈ G;  g' : Γ;  x✝ : g' ∈ G
    --> ⊢ Integrable (fun p => s g * s g' * (rexp (-k * ‖p.2‖ ^ 2) * cos (-2 * π * ⟪(T g) p.1 - (T g') p.1, p.2⟫)) * h p.1 ^ 2) ((volume.restrict K).prod volume)
    refine (((I (f := fun x => s g * s g' * h x ^ 2) (by fun_prop)).mul_prod (gauss_cos hk (0 : V)).1).mul_bdd (c := 1)
      (g := fun p => cos (-2 * π * ⟪T g p.1 - T g' p.1, p.2⟫)) (Continuous.aestronglyMeasurable (by fun_prop))
      (ae_of_all _ fun _ => abs_cos_le_one _)).congr (ae_of_all _ fun p => ?_)
    --> p : V × V
    --> ⊢ (fun x => s g * s g' * h x.1 ^ 2 * (rexp (-k * ‖x.2‖ ^ 2) * cos (-2 * π * ⟪0, x.2⟫)) * cos (-2 * π * ⟪(T g) x.1 - (T g') x.1, x.2⟫)) p = … p
    simp only [inner_zero_left, mul_zero, cos_zero]; /-> ⊢ s g * s g' * h p.1 ^ 2 * (rexp (-k * ‖p.2‖ ^ 2) * 1) * … = s g * s g' * (rexp (-k * ‖p.2‖ ^ 2) * cos (-2 * π * ⟪(T g) p.1 - (T g') p.1, p.2⟫)) * h p.1 ^ 2 -/ ring
  calc _ ≤ ∫ P, ∫ x in K, R x P := by
        rw [← integral_finsetSum _ fun a _ => (hg a).intG hk]
        --> ⊢ ∫ (a : V), ∑ i, rexp (-k * ‖a‖ ^ 2) * ‖FT (fun x => ψ i x * h x) a‖ ^ 2 ≤ ∫ (P : V), ∫ (x : V) in K, R x P
        refine integral_mono (integrable_finsetSum _ fun a _ => (hg a).intG hk) iR.integral_prod_right fun P => ?_
        --> P : V  ⊢ ∑ i, rexp (-k * ‖P‖ ^ 2) * ‖FT (fun x => ψ i x * h x) P‖ ^ 2 ≤ ∫ (x : V) in K, R x P
        simp only [← Finset.mul_sum, (hg _).normsq, Finset.sum_add_distrib]
        --> ⊢ rexp (-k * ‖P‖ ^ 2) * (∑ x, (∫ (x_1 : V), ψ x x_1 * h x_1 * cos (-2 * π * ⟪x_1, P⟫)) ^ 2 + ∑ x, (∫ (x_1 : V), ψ x x_1 * h x_1 * sin (-2 * π * ⟪x_1, P⟫)) ^ 2) ≤ ∫ (x : V) in K, R x P
        grw [B (F := fun x => cos (-2 * π * ⟪x, P⟫)) (by fun_prop), B (F := fun x => sin (-2 * π * ⟪x, P⟫)) (by fun_prop)]
        --> ⊢ rexp (-k * ‖P‖ ^ 2) * ((∫ (x : V) in K, (h x * ∑ g ∈ G, s g * cos (-2 * π * ⟪(T g) x, P⟫)) ^ 2) + ∫ (x : V) in K, (h x * ∑ g ∈ G, s g * sin (-2 * π * ⟪(T g) x, P⟫)) ^ 2) ≤ ∫ (x : V) in K, R x P
        rw [← integral_add (I (by fun_prop)) (I (by fun_prop)), ← integral_const_mul]
        --> ⊢ ∫ (a : V) in K, rexp (-k * ‖P‖ ^ 2) * ((h a * ∑ g ∈ G, s g * cos (-2 * π * ⟪(T g) a, P⟫)) ^ 2 + (h a * ∑ g ∈ G, s g * sin (-2 * π * ⟪(T g) a, P⟫)) ^ 2) ≤ ∫ (x : V) in K, R x P
        refine le_of_eq ?_; congr with x
        --> x : V
        --> ⊢ rexp (-k * ‖P‖ ^ 2) * ((h x * ∑ g ∈ G, s g * cos (-2 * π * ⟪(T g) x, P⟫)) ^ 2 + (h x * ∑ g ∈ G, s g * sin (-2 * π * ⟪(T g) x, P⟫)) ^ 2) = R x P
        rw [mul_pow, mul_pow, ← mul_add, sq (∑ _ ∈ G, _), sq (∑ _ ∈ G, _), Finset.sum_mul_sum, Finset.sum_mul_sum]
        --> ⊢ rexp (-k * ‖P‖ ^ 2) * (h x ^ 2 * (∑ i ∈ G, ∑ j ∈ G, s i * cos (-2 * π * ⟪(T i) x, P⟫) * (s j * cos (-2 * π * ⟪(T j) x, P⟫)) + ∑ i ∈ G, ∑ j ∈ G, s i * sin (-2 * π * ⟪(T i) x, P⟫) * (s j * sin (-2 * π * ⟪(T j) x, P⟫)))) = R x P
        simp only [R, ← Finset.sum_add_distrib, Finset.mul_sum, Finset.sum_mul, inner_sub_left, mul_sub, cos_sub]
        --> ⊢ ∑ x_1 ∈ G, ∑ i ∈ G, rexp (-k * ‖P‖ ^ 2) * (h x ^ 2 * (s x_1 * cos (-2 * π * ⟪(T x_1) x, P⟫) * (s i * cos (-2 * π * ⟪(T i) x, P⟫)) + s x_1 * sin (-2 * π * ⟪(T x_1) x, P⟫) * (s i * sin (-2 * π * ⟪(T i) x, P⟫)))) = ∑ x_1 ∈ G, ∑ i ∈ G, s x_1 * s i * (rexp (-k * ‖P‖ ^ 2) * (cos (-2 * π * ⟪(T x_1) x, P⟫) * cos (-2 * π * ⟪(T i) x, P⟫) + sin (-2 * π * ⟪(T x_1) x, P⟫) * sin (-2 * π * ⟪(T i) x, P⟫))) * h x ^ 2
        exact Finset.sum_congr rfl fun g _ => Finset.sum_congr rfl fun g' _ => by ring
    _ = _ := by
        rw [← integral_integral_swap iR]; congr with x
        --> x : V
        --> ⊢ ∫ (y : V), R x y = (∑ g ∈ G, ∑ g' ∈ G, s g * s g' * (… * rexp (-(π ^ 2 / k * ‖(T g) x - (T g') x‖ ^ 2)))) * h x ^ 2
        simp only [R, integral_mul_const]; congr 1
        --> ⊢ ∫ (a : V), ∑ g ∈ G, ∑ g' ∈ G, s g * s g' * (rexp (-k * ‖a‖ ^ 2) * cos (-2 * π * ⟪(T g) x - (T g') x, a⟫)) = ∑ g ∈ G, …
        rw [integral_finsetSum _ fun g _ => integrable_finsetSum _ fun g' _ => (gauss_cos hk _).1.const_mul _]
        --> ⊢ ∑ i ∈ G, ∫ (a : V), ∑ i_1 ∈ G, s i * s i_1 * (rexp (-k * ‖a‖ ^ 2) * cos (-2 * π * ⟪(T i) x - (T i_1) x, a⟫)) = …
        refine Finset.sum_congr rfl fun g _ => ?_
        --> g : Γ;  x✝ : g ∈ G
        --> ⊢ ∫ (a : V), ∑ i ∈ G, s g * s i * (rexp (-k * ‖a‖ ^ 2) * cos (-2 * π * ⟪(T g) x - (T i) x, a⟫)) = …
        rw [integral_finsetSum _ fun g' _ => (gauss_cos hk _).1.const_mul _]
        --> ⊢ ∑ i ∈ G, ∫ (a : V), … = …
        simp only [integral_const_mul, (gauss_cos hk (_ : V)).2]
end

abbrev Om := Space × Bool
def ker (f : Bool → Space → ℝ) (x y : Om) : ℝ := f (x.2 == y.2) (x.1 - y.1)
def same (f : Space → ℝ) (s : Bool) (d : Space) : ℝ := if s then f d else 0
def gs (a : ℝ) (d : Space) : ℝ := exp (-(a * ‖d‖ ^ 2))
def gi (a : ℝ) : ℝ := √(π / a) ^ 3
def stab {N : ℕ} (σ : Fin N → Bool) : Finset (Equiv.Perm (Fin N)) := {g | ∀ i, σ (g i) = σ i}
lemma stab_pos {N : ℕ} (σ : Fin N → Bool) : (0 : ℝ) < (stab σ).card :=
  Nat.cast_pos.2 (Finset.card_pos.2 ⟨1, by simp [stab]⟩)

lemma antisym {N : ℕ} {σ : Fin N → Bool} {ψ : (Fin N → Space) → ℝ}
    (h : ∀ i j, i ≠ j → σ i = σ j → ∀ x, ψ (x ∘ Equiv.swap i j) = -ψ x) (g : Equiv.Perm (Fin N))
    (hg : ∀ i, σ (g i) = σ i) (x) : ψ x = (Equiv.Perm.sign g : ℤ) * ψ (x ∘ g) := by
  induction hn : g.support.card using Nat.strong_induction_on generalizing g x with | _ n ih
  --> n : ℕ
  --> ih : ∀ m < n, ∀ (g : Equiv.Perm (Fin N)), (∀ (i : Fin N), σ (g i) = σ i) → ∀ (x : Fin N → Space), g.support.card = m → ψ x = ↑↑(Equiv.Perm.sign g) * ψ (x ∘ ⇑g)
  --> hn : g.support.card = n
  by_cases! e : ∀ i, g i = i
  --> e : ∀ (i : Fin N), g i = i
  · simp [show g = 1 from Equiv.ext e]
  --> e : ∃ i, g i ≠ i
  obtain ⟨i, hi⟩ := e
  --> i : Fin N;  hi : g i ≠ i
  have := ih _ (hn ▸ Equiv.Perm.card_support_swap_mul hi) _ (fun j => by
    --> j : Fin N  ⊢ σ ((Equiv.swap i (g i) * g) j) = σ j
    rw [← hg j, Equiv.Perm.mul_apply, Equiv.apply_swap_eq_self (hg i).symm]) (x ∘ Equiv.swap i (g i)) rfl
  --> this : ψ (x ∘ ⇑(Equiv.swap i (g i))) = ↑↑(Equiv.Perm.sign (Equiv.swap i (g i) * g)) * ψ ((x ∘ ⇑(Equiv.swap i (g i))) ∘ ⇑(Equiv.swap i (g i) * g))
  rw [h _ _ hi.symm (hg i).symm, Function.comp_assoc, ← Equiv.Perm.coe_mul, Equiv.swap_mul_self_mul] at this
  --> this : -ψ x = ↑↑(Equiv.Perm.sign (Equiv.swap i (g i) * g)) * ψ (x ∘ ⇑g)
  simpa [hi.symm] using this

def flat (N : ℕ) : EuclideanSpace ℝ (Fin N × Fin 3) ≃L[ℝ] (Fin N → Space) :=
  LinearEquiv.toContinuousLinearEquiv
    { toFun := fun v i => WithLp.toLp 2 fun k => v (i, k), invFun := fun x => WithLp.toLp 2 fun p => x p.1 p.2
      map_add' := fun _ _ => rfl, map_smul' := fun _ _ => rfl, left_inv := fun _ => rfl, right_inv := fun _ => rfl }

lemma flat_mp (N : ℕ) : MeasurePreserving (flat N) := by
  have h : MeasurePreserving (MeasurableEquiv.curry (Fin N) (Fin 3) ℝ).symm := by
    refine ⟨MeasurableEquiv.measurable _, (Measure.pi_eq fun s hs => ?_).symm⟩
    --> s : Fin N × Fin 3 → Set ℝ;  hs : ∀ (i : Fin N × Fin 3), MeasurableSet (s i)
    --> ⊢ (Measure.map (⇑(MeasurableEquiv.curry (Fin N) (Fin 3) ℝ).symm) volume) (univ.pi s) = ∏ i, volume (s i)
    rw [MeasurableEquiv.map_apply, show (MeasurableEquiv.curry (Fin N) (Fin 3) ℝ).symm ⁻¹' univ.pi s =
      univ.pi fun i => univ.pi fun k => s (i, k) by ext; /-> x✝ : Fin N → Fin 3 → ℝ  ⊢ x✝ ∈ … ↔ x✝ ∈ … -/ simp [MeasurableEquiv.coe_curry_symm]]
    --> ⊢ volume (univ.pi fun i => univ.pi fun k => s (i, k)) = ∏ i, volume (s i)
    simp only [volume_pi_pi, Fintype.prod_prod_type]
  exact (volume_preserving_pi fun _ : Fin N => PiLp.volume_preserving_toLp (Fin 3)).comp
    (h.symm.comp (PiLp.volume_preserving_ofLp _))

theorem golden_thompson {N up m : ℕ} {ψ : Fin m → (Fin N → Space) → ℝ} (hψ : ∀ a, IsState N up (ψ a))
    (ho : ∀ a b, a ≠ b → ∫ x, ψ a x * ψ b x = 0) {K : Set (Fin N → Space)} (hK : IsCompact K)
    (hs : ∀ a, ∀ x ∉ K, ψ a x = 0) {U : (Fin N → Space) → ℝ} (hU : ContDiff ℝ (⊤ : ℕ∞) U)
    (sU : ∀ (g : Equiv.Perm (Fin N)) x, U (x ∘ g) = U x) {T : ℝ} (hT : 0 < T) : ∃ σ : Fin N → Bool,
    ∑ a, exp (-(kinetic (ψ a) / T + ∫ x, ψ a x ^ 2 * U x)) ≤ gi (2 * π ^ 2 / T) ^ N / (stab σ).card *
      ∫ x in K, (Matrix.of fun i j => ker (same (gs (T / 2))) (x i, σ i) (x j, σ j)).det * exp (-U x) := by
  let σ (i : Fin N) : Bool := i.val < up
  use σ
  --> ⊢ ∑ a, rexp (-(kinetic (ψ a) / T + ∫ (x : Fin N → Space), ψ a x ^ 2 * U x)) ≤ gi (2 * π ^ 2 / T) ^ N / ↑(stab σ).card * ∫ (x : Fin N → Space) in K, (Matrix.of fun i j => ker (same (gs (T / 2))) (x i, σ i) (x j, σ j)).det * rexp (-U x)
  have em := (flat N).toHomeomorph.measurableEmbedding
  --> em : MeasurableEmbedding ⇑(flat N).toHomeomorph
  have tr (F : (Fin N → Space) → ℝ) := (flat_mp N).integral_comp em F
  --> tr : ∀ (F : (Fin N → Space) → ℝ), ∫ (x : EuclideanSpace ℝ (Fin N × Fin 3)), F ((flat N) x) ∂volume = ∫ (y : Fin N → Space), F y ∂volume
  have nψ (a) : Nice fun v => ψ a (flat N v) :=
    ⟨(hψ a).1.comp (flat N).contDiff, (hψ a).2.1.comp_homeomorph (flat N).toHomeomorph⟩
  have hc := stab_pos σ
  --> hc : 0 < ↑(stab σ).card
  have ss (g : Equiv.Perm (Fin N)) : ((Equiv.Perm.sign g : ℤ) : ℝ) * (Equiv.Perm.sign g : ℤ) = 1 := by
    rw [← Int.cast_mul]; /-> ⊢ ↑(↑(Equiv.Perm.sign g) * ↑(Equiv.Perm.sign g)) = 1 -/ simp
  let P (g : Equiv.Perm (Fin N)) := LinearIsometryEquiv.piLpCongrLeft 2 ℝ ℝ (g.prodCongr (.refl (Fin 3))).symm
  have := golden nψ (K := flat N ⁻¹' K) (fun a b => by
      --> a b : Fin m
      --> ⊢ ∫ (x : EuclideanSpace ℝ (Fin N × Fin 3)), ψ a ((flat N) x) * ψ b ((flat N) x) = if a = b then 1 else 0
      rw [tr fun x => ψ a x * ψ b x]; split_ifs with e
      --> e : a = b  ⊢ ∫ (y : Fin N → Space), ψ a y * ψ b y ∂volume = 1
      · simpa [e, sq] using (hψ b).2.2.2
      --> e : ¬a = b  ⊢ ∫ (y : Fin N → Space), ψ a y * ψ b y ∂volume = 0
      · exact ho a b e) ((flat N).toHomeomorph.isCompact_preimage.2 hK) (fun a x hx => hs a _ hx)
    (U := fun v => U (flat N v)) (hU.comp (flat N).contDiff) (k := 2 * π ^ 2 / T) (by positivity) (stab σ) P
    (fun g => (Equiv.Perm.sign g : ℤ) / (stab σ).card) (fun g => (Equiv.Perm.sign g : ℤ))
    (by simp only [div_mul_eq_mul_div, ss, Finset.sum_const, nsmul_eq_mul]; /-> ⊢ ↑(stab σ).card * (1 / ↑(stab σ).card) = 1 -/ field_simp)
    (fun g hg a v => antisym (σ := σ) (fun i j h1 h2 => (hψ a).2.2.1 i j h1 (by simpa [σ] using h2)) g
      (by simpa [stab] using hg) (flat N v)) (fun g v => sU g (flat N v))
  refine le_trans (Finset.sum_congr rfl fun a _ => ?_).le (this.trans (le_of_eq ?_))
  --> a : Fin m;  x✝ : a ∈ Finset.univ
  --> ⊢ … = rexp (-((2 * π ^ 2 / T * ∫ (P : EuclideanSpace ℝ (Fin N × Fin 3)), ‖FT (fun v => ψ a ((flat N) v)) P‖ ^ 2 * ‖P‖ ^ 2) + ∫ (x : EuclideanSpace ℝ (Fin N × Fin 3)), ψ a ((flat N) x) ^ 2 * U ((flat N) x)))
  · have k := ((nψ a).kin (EuclideanSpace.basisFun _ ℝ)).2
    --> k : ∫ (x : EuclideanSpace ℝ (Fin N × Fin 3)), ∑ i, (fderiv ℝ (fun v => ψ a ((flat N) v)) x) ((EuclideanSpace.basisFun (Fin N × Fin 3) ℝ) i) ^ 2 = 4 * π ^ 2 * ∫ (P : EuclideanSpace ℝ (Fin N × Fin 3)), ‖FT (fun v => ψ a ((flat N) v)) P‖ ^ 2 * ‖P‖ ^ 2
    have e (v i k) : fderiv ℝ (fun v => ψ a (flat N v)) v (EuclideanSpace.basisFun _ ℝ (i, k)) =
        fderiv ℝ (ψ a) (flat N v) (Pi.single i (EuclideanSpace.single k 1)) := by
      rw [← Function.comp_def (ψ a), (flat N).comp_right_fderiv, ContinuousLinearMap.comp_apply]; congr 1
      --> ⊢ ↑(flat N) ((EuclideanSpace.basisFun (Fin N × Fin 3) ℝ) (i, k)) = Pi.single i (EuclideanSpace.single k 1)
      ext j l; change EuclideanSpace.basisFun _ ℝ (i, k) (j, l) = _
      --> j : Fin N;  l : Fin 3  ⊢ ….ofLp (j, l) = (Pi.single i (EuclideanSpace.single k 1) j).ofLp l
      by_cases h : j = i <;> simp [h]
    --> e : ∀ (v : EuclideanSpace ℝ (Fin N × Fin 3)) (i : Fin N) (k : Fin 3), (fderiv ℝ (fun v => ψ a ((flat N) v)) v) ((EuclideanSpace.basisFun (Fin N × Fin 3) ℝ) (i, k)) = (fderiv ℝ (ψ a) ((flat N) v)) (Pi.single i (EuclideanSpace.single k 1))
    simp only [Fintype.sum_prod_type, e] at k
    --> k : ∫ (x : EuclideanSpace ℝ (Fin N × Fin 3)), ∑ x_1, ∑ x_2, (fderiv ℝ (ψ a) ((flat N) x)) (Pi.single x_1 (EuclideanSpace.single x_2 1)) ^ 2 = …
    rw [tr fun x => ψ a x ^ 2 * U x, kinetic, ← tr, k]; congr 3; /-> ⊢ 1 / 2 * (4 * π ^ 2 * …) / T = 2 * π ^ 2 / T * ∫ (P : EuclideanSpace ℝ (Fin N × Fin 3)), ‖FT (fun v => ψ a ((flat N) v)) P‖ ^ 2 * ‖P‖ ^ 2 -/ ring
  --> ⊢ ∫ (x : EuclideanSpace ℝ (Fin N × Fin 3)) in ⇑(flat N) ⁻¹' K, (∑ g ∈ stab σ, ∑ g' ∈ stab σ, ↑↑(Equiv.Perm.sign g) / ↑(stab σ).card * (↑↑(Equiv.Perm.sign g') / ↑(stab σ).card) * ((π / (2 * π ^ 2 / T)) ^ (↑(Module.finrank ℝ (EuclideanSpace ℝ (Fin N × Fin 3))) / 2) * rexp (-(π ^ 2 / (2 * π ^ 2 / T) * ‖(P g) x - (P g') x‖ ^ 2)))) * rexp (-U ((flat N) x)) = …
  clear this
  rw [← (flat_mp N).setIntegral_preimage_emb em, ← integral_const_mul]
  --> ⊢ … = ∫ (a : EuclideanSpace ℝ (Fin N × Fin 3)) in ⇑(flat N) ⁻¹' K, … * ((Matrix.of fun i j => ker (same (gs (T / 2))) ((flat N) a i, σ i) ((flat N) a j, σ j)).det * rexp (-U ((flat N) a))) ∂volume
  congr with v; rw [← mul_assoc]; congr 1
  --> v : EuclideanSpace ℝ (Fin N × Fin 3)
  --> ⊢ ∑ g ∈ stab σ, ∑ g' ∈ stab σ, … * (… * rexp (-(π ^ 2 / (2 * π ^ 2 / T) * ‖(P g) v - (P g') v‖ ^ 2))) = … * (Matrix.of fun i j => ker (same (gs (T / 2))) ((flat N) v i, σ i) ((flat N) v j, σ j)).det
  set M : Matrix (Fin N) (Fin N) ℝ := Matrix.of fun i j => ker (same (gs (T / 2))) (flat N v i, σ i) (flat N v j, σ j)
  --> ⊢ … = … * M.det
  have e1 : (π / (2 * π ^ 2 / T)) ^ (Module.finrank ℝ (EuclideanSpace ℝ (Fin N × Fin 3)) / 2 : ℝ) = gi (2 * π ^ 2 / T) ^ N := by
    rw [gi, ← pow_mul, sqrt_eq_rpow, ← rpow_natCast _ (3 * N), ← rpow_mul (by positivity)]; congr 1; simp; /-> ⊢ ↑N * 3 / 2 = 2⁻¹ * (3 * ↑N) -/ ring
  have e2 (g) (hg : g ∈ stab σ) : ∑ g' ∈ stab σ, (Equiv.Perm.sign g' : ℤ) *
      exp (-(π ^ 2 / (2 * π ^ 2 / T) * ‖P g v - P g' v‖ ^ 2)) = (Equiv.Perm.sign g : ℤ) * M.det := by
    rw [← Matrix.det_permute', Matrix.det_apply', stab, Finset.sum_filter]
    --> ⊢ (∑ a, if ∀ (i : Fin N), σ (a i) = σ i then ↑↑(Equiv.Perm.sign a) * rexp (-(π ^ 2 / (2 * π ^ 2 / T) * ‖(P g) v - (P a) v‖ ^ 2)) else 0) = ∑ σ, ↑↑(Equiv.Perm.sign σ) * ∏ i, M.submatrix id (⇑g) (σ i) i
    replace hg : ∀ i, σ (g i) = σ i := by simpa [stab] using hg
    refine Finset.sum_congr rfl fun g' _ => ?_
    --> g' : Equiv.Perm (Fin N);  x✝ : g' ∈ Finset.univ
    --> ⊢ (if ∀ (i : Fin N), σ (g' i) = σ i then ↑↑(Equiv.Perm.sign g') * rexp (-(π ^ 2 / (2 * π ^ 2 / T) * ‖(P g) v - (P g') v‖ ^ 2)) else 0) = ↑↑(Equiv.Perm.sign g') * ∏ i, M.submatrix id (⇑g) (g' i) i
    simp only [M, Matrix.submatrix_apply, Matrix.of_apply, ker, same, id, beq_iff_eq, hg, Finset.prod_ite_zero,
      Finset.mem_univ, true_implies, mul_ite, mul_zero, gs, ← exp_sum, Finset.sum_neg_distrib, ← Finset.mul_sum]
    --> ⊢ … = if ∀ (i : Fin N), σ (g' i) = σ i then ↑↑(Equiv.Perm.sign g') * rexp (-(T / 2 * ∑ i, ‖(flat N) v (g' i) - (flat N) v (g i)‖ ^ 2)) else 0
    congr 5
    --> ⊢ π ^ 2 / (2 * π ^ 2 / T) = T / 2
    · field_simp
    --> ⊢ ‖(P g) v - (P g') v‖ ^ 2 = ∑ i, ‖(flat N) v (g' i) - (flat N) v (g i)‖ ^ 2
    rw [norm_sub_rev]; simp only [EuclideanSpace.norm_sq_eq, Fintype.sum_prod_type]; /-> ⊢ ∑ x, ∑ y, ‖((P g') v - (P g) v).ofLp (x, y)‖ ^ 2 = ∑ x, ∑ x_1, ‖((flat N) v (g' x) - (flat N) v (g x)).ofLp x_1‖ ^ 2 -/ rfl
  rw [e1, Finset.sum_congr rfl (g := fun _ => gi (2 * π ^ 2 / T) ^ N / (stab σ).card ^ 2 * M.det) fun g hg => ?_]
  --> ⊢ ∑ x ∈ stab σ, gi (2 * π ^ 2 / T) ^ N / ↑(stab σ).card ^ 2 * M.det = …
  · simp only [Finset.sum_const, nsmul_eq_mul]; /-> ⊢ ↑(stab σ).card * (… * M.det) = … -/ field_simp
  --> g : Equiv.Perm (Fin N);  hg : g ∈ stab σ
  --> ⊢ ∑ g' ∈ stab σ, … * (gi (2 * π ^ 2 / T) ^ N * …) = gi (2 * π ^ 2 / T) ^ N / ↑(stab σ).card ^ 2 * M.det
  rw [← one_mul M.det, ← ss g, mul_assoc _ _ M.det, ← e2 g hg, Finset.mul_sum, Finset.mul_sum]
  --> ⊢ … = ∑ i ∈ stab σ, … * (↑↑(Equiv.Perm.sign g) * (↑↑(Equiv.Perm.sign i) * rexp (-(π ^ 2 / (2 * π ^ 2 / T) * ‖(P g) v - (P i) v‖ ^ 2))))
  exact Finset.sum_congr rfl fun g' _ => by ring
end HEG
end

/-! ## The box, boundary effects and Gaussian integrals -/
noncomputable section
namespace HEG
open Real Filter Topology Set
open scoped RealInnerProductSpace

lemma side_pos : 0 < side := by unfold side rs; /-> ⊢ 0 < (4 * π / 3) ^ (1 / 3) * 2 -/ positivity
lemma side_cube : side ^ 3 = 4 * π / 3 * rs ^ 3 := by
  rw [side, mul_pow, ← rpow_natCast _ 3, ← rpow_mul (by positivity)]; /-> ⊢ (4 * π / 3) ^ (1 / 3 * ↑3) * rs ^ 3 = 4 * π / 3 * rs ^ 3 -/ norm_num
def cube (a b : ℝ) : Set Space := {x | ∀ k, x k ∈ Icc a b}
lemma cube_eq (a b : ℝ) : cube a b = WithLp.ofLp ⁻¹' Icc (fun _ => a) fun _ => b := by
  ext; simp [cube, Pi.le_def, forall_and]
lemma cube_compact (a b : ℝ) : IsCompact (cube a b) := …  -- left out, as it's much like another proof
lemma cube_vol {a b : ℝ} (h : a ≤ b) : volume.real (cube a b) = (b - a) ^ 3 := by
  rw [Measure.real, cube_eq, (PiLp.volume_preserving_ofLp _).measure_preimage measurableSet_Icc.nullMeasurableSet,
    volume_Icc_pi_toReal fun _ => h]; simp
def vol (n : ℕ) : ℝ := (side * n) ^ 3
def mb (n : ℕ) : Measure Space := volume.restrict (cube 0 (side * n))
instance (n : ℕ) : IsFiniteMeasure (mb n) := isFiniteMeasure_restrict.2 (cube_compact _ _).measure_ne_top
lemma box_vol (n : ℕ) : volume.real (cube 0 (side * n)) = vol n := by
  rw [cube_vol (by have := side_pos; positivity), sub_zero, vol]
lemma mb_vol (n : ℕ) : (mb n).real univ = vol n := by simp [mb, box_vol]
lemma vol_pos : ∀ᶠ n in atTop, 0 < vol n := (eventually_gt_atTop 0).mono fun n h => by
  --> ⊢ 0 < vol n
  have := side_pos; unfold vol; /-> this : 0 < side  ⊢ 0 < (side * ↑n) ^ 3 -/ positivity

/-- `e` grows like `c` times the volume. -/
def Asy (e : ℕ → ℝ) (c : ℝ) : Prop := Tendsto (fun n => e n / vol n) atTop (𝓝 c)
section
variable {e e' : ℕ → ℝ} {c c' : ℝ}
lemma Asy.vol : Asy vol 1 := tendsto_const_nhds.congr' (vol_pos.mono fun _ h => (div_self h.ne').symm)
lemma Asy.add (h : Asy e c) (h' : Asy e' c') : Asy (fun n => e n + e' n) (c + c') := by
  simpa only [Asy, add_div] using Tendsto.add h h'
lemma Asy.smul (h : Asy e c) (a : ℝ) : Asy (fun n => a * e n) (a * c) := by
  simpa only [Asy, mul_div_assoc] using Tendsto.const_mul a h
lemma Asy.squeeze (h : Asy e 0) (l : ∀ n, |e' n| ≤ e n) : Asy e' 0 :=
  squeeze_zero_norm' (vol_pos.mono fun n hn => by rw [norm_div, norm_of_nonneg hn.le]; gcongr; exact l n) h

def Near (f : ℕ → Space → ℝ) (c : ℝ) : Prop := (∀ n, BM (f n)) ∧ Asy (fun n => ∫ x, |f n x - c| ∂mb n) 0
variable {f g k : ℕ → Space → ℝ}
lemma Near.mean (h : Near f c) : Asy (fun n => ∫ x, f n x ∂mb n) c := by
  have := (h.2.squeeze fun n => abs_integral_le_integral_abs).add (Asy.vol.smul c)
  --> this : Asy (fun n => ∫ (a : Space), f n a - c ∂mb n + c * vol n) (0 + c * 1)
  simpa [integral_sub (h.1 _).int (integrable_const c), mb_vol, mul_comm] using this
lemma Near.approx (hg : Near g c) (hk : Near k c') (hf : ∀ n, BM (f n)) {C : ℝ}
    (h : ∀ n x, |f n x - g n x| ≤ C * |k n x - c'|) : Near f c := by
  refine ⟨hf, Asy.squeeze (by simpa using hg.2.add (hk.2.smul C)) fun n => ?_⟩
  --> n : ℕ
  --> ⊢ |∫ (x : Space), |f n x - c| ∂mb n| ≤ ∫ (x : Space), |g n x - c| ∂mb n + C * ∫ (x : Space), |k n x - c'| ∂mb n
  have := hf n; have := hg.1 n; have := hk.1 n
  --> this✝¹ : BM (f n);  this✝ : BM (g n);  this : BM (k n)
  rw [abs_of_nonneg (by positivity), ← integral_const_mul, ← integral_add (by bm []) (by bm [])]
  --> ⊢ ∫ (x : Space), |f n x - c| ∂mb n ≤ ∫ (a : Space), |g n a - c| + C * |k n a - c'| ∂mb n
  exact integral_mono (by bm []) (by bm []) fun x => by dsimp only; /-> x : Space  ⊢ |f n x - c| ≤ |g n x - c| + C * |k n x - c'| -/ linarith [h n x, abs_sub_le (f n x) (g n x) c]
end

lemma conv_le {F : Space → ℝ} (hi : Integrable F) (h0 : ∀ d ≠ 0, 0 ≤ F d) (n : ℕ) (x : Space) :
    ∫ y, F (x - y) ∂mb n ≤ ∫ d, F d := by
  rw [← integral_sub_left_eq_self F _ x]
  --> ⊢ ∫ (y : Space), F (x - y) ∂mb n ≤ ∫ (x_1 : Space), F (x - x_1) ∂volume
  exact setIntegral_le_integral (hi.comp_sub_left x) ((Measure.ae_ne _ x).mono fun y h => h0 _ (sub_ne_zero.2 h.symm))
lemma conv_sub {F : Space → ℝ} (hi : Integrable F) (n : ℕ) :
    |∫ y, F y ∂mb n - ∫ d, F d| = |∫ y in (cube 0 (side * n))ᶜ, F y| := by
  rw [setIntegral_compl (cube_compact _ _).measurableSet hi, abs_sub_comm, mb]

lemma near_conv {F : Space → ℝ} (hm : Measurable F) (hi : Integrable F) :
    Near (fun n x => ∫ y, F (x - y) ∂mb n) (∫ d, F d) := by
  refine ⟨fun n => ⟨(hm.comp measurable_sub).stronglyMeasurable.integral_prod_right'.measurable, _, fun x =>
    abs_integral_le_integral_abs.trans (conv_le hi.abs (fun _ _ => abs_nonneg _) n x)⟩, ?_⟩
  --> ⊢ Asy (fun n => ∫ (x : Space), |(fun n x => ∫ (y : Space), F (x - y) ∂mb n) n x - ∫ (d : Space), F d| ∂mb n) 0
  have mc (a b) := (cube_compact a b).measurableSet
  --> mc : ∀ (a b : ℝ), MeasurableSet (cube a b)
  let χ (n : ℕ) : Space → ℝ := (cube 0 (side * n))ᶜ.indicator 1
  have χ1 (n x) : |χ n x| ≤ 1 := by by_cases h : x ∈ cube 0 (side * n) <;> simp [χ, h]
  have bχ (n) : BM (χ n) := ⟨measurable_one.indicator (mc _ _).compl, 1, χ1 n⟩
  have lim (d : Space) : Asy (fun n => ∫ x, χ n (x - d) ∂mb n) 0 := by
    have t := tendsto_natCast_atTop_atTop.const_mul_atTop side_pos
    --> t : Tendsto (fun x => side * ↑x) atTop atTop
    refine squeeze_zero_norm' (a := fun n : ℕ => 1 - (1 - 2 * ‖d‖ / (side * n)) ^ 3) ?_
      (by simpa using (((t.const_div_atTop (2 * ‖d‖)).const_sub 1).pow 3).const_sub 1)
    --> ⊢ ∀ᶠ (n : ℕ) in atTop, ‖… n / vol n‖ ≤ 1 - (1 - 2 * ‖d‖ / (side * ↑n)) ^ 3
    filter_upwards [t.eventually_gt_atTop (2 * ‖d‖), vol_pos] with n hn hv
    --> n : ℕ;  hn : 2 * ‖d‖ < side * ↑n;  hv : 0 < vol n
    --> ⊢ ‖(∫ (x : Space), χ n (x - d) ∂mb n) / vol n‖ ≤ 1 - (1 - 2 * ‖d‖ / (side * ↑n)) ^ 3
    have d0 := norm_nonneg d
    --> d0 : 0 ≤ ‖d‖
    have sub : cube ‖d‖ (side * n - ‖d‖) ⊆ cube 0 (side * n) := fun x hx k => ⟨by linarith [(hx k).1], by linarith [(hx k).2]⟩
    have := norm_integral_le_of_norm_le (μ := mb n) (f := fun x => χ n (x - d))
      ((integrable_const (1 : ℝ)).indicator (mc ‖d‖ (side * n - ‖d‖)).compl) (ae_of_all _ fun x => by
        --> x : Space  ⊢ ‖χ n (x - d)‖ ≤ (cube ‖d‖ (side * ↑n - ‖d‖))ᶜ.indicator (fun x => 1) x
        by_cases hx : x ∈ cube ‖d‖ (side * n - ‖d‖)
        --> hx : x ∈ cube ‖d‖ (side * ↑n - ‖d‖)
        · have : x - d ∈ cube 0 (side * n) := fun k => by
            --> k : Fin 3  ⊢ (x - d).ofLp k ∈ Icc 0 (side * ↑n)
            have := abs_le.1 (PiLp.norm_apply_le d k); have := hx k
            --> this✝ : -‖d‖ ≤ d.ofLp k ∧ d.ofLp k ≤ ‖d‖;  this : x.ofLp k ∈ Icc ‖d‖ (side * ↑n - ‖d‖)
            simp only [PiLp.sub_apply, mem_Icc] at *; /-> this : ‖d‖ ≤ x.ofLp k ∧ x.ofLp k ≤ side * ↑n - ‖d‖  ⊢ 0 ≤ x.ofLp k - d.ofLp k ∧ x.ofLp k - d.ofLp k ≤ side * ↑n -/ constructor <;> linarith
          simp [χ, hx, this]
        --> hx : x ∉ cube ‖d‖ (side * ↑n - ‖d‖)
        · simpa [hx] using χ1 _ _)
    --> this : ‖∫ (x : Space), χ n (x - d) ∂mb n‖ ≤ ∫ (x : Space), (cube ‖d‖ (side * ↑n - ‖d‖))ᶜ.indicator (fun x => 1) x ∂mb n
    rw [integral_indicator_const _ (mc _ _).compl, measureReal_compl (mc _ _), mb_vol,
      show (mb n).real _ = _ from measureReal_restrict_apply (mc _ _), inter_eq_left.2 sub, cube_vol (by linarith)] at this
    --> this : ‖∫ (x : Space), χ n (x - d) ∂mb n‖ ≤ (vol n - (side * ↑n - ‖d‖ - ‖d‖) ^ 3) • 1
    rw [norm_div, norm_of_nonneg hv.le, div_le_iff₀ hv]
    --> ⊢ ‖∫ (x : Space), χ n (x - d) ∂mb n‖ ≤ (1 - (1 - 2 * ‖d‖ / (side * ↑n)) ^ 3) * vol n
    refine this.trans (le_of_eq ?_); unfold vol
    --> ⊢ ((side * ↑n) ^ 3 - (side * ↑n - ‖d‖ - ‖d‖) ^ 3) • 1 = (1 - (1 - 2 * ‖d‖ / (side * ↑n)) ^ 3) * (side * ↑n) ^ 3
    have : side * n ≠ 0 := by linarith
    generalize side * n = l at *; rw [smul_eq_mul]; field_simp; /-> l : ℝ;  hn : 2 * ‖d‖ < l;  sub : cube ‖d‖ (l - ‖d‖) ⊆ cube 0 l;  this✝ : ‖∫ (x : Space), χ n (x - d) ∂mb n‖ ≤ (vol n - (l - ‖d‖ - ‖d‖) ^ 3) • 1;  this : l ≠ 0  ⊢ l ^ 3 - (l - ‖d‖ - ‖d‖) ^ 3 = l ^ 3 - (l - ‖d‖ * 2) ^ 3 -/ ring
  refine Asy.squeeze (e := fun n => ∫ d, |F d| * ∫ x, χ n (x - d) ∂mb n) ?_ fun n => ?_
  --> ⊢ Asy (fun n => ∫ (d : Space), |F d| * ∫ (x : Space), χ n (x - d) ∂mb n) 0
  · have := tendsto_integral_filter_of_dominated_convergence (μ := volume) (l := atTop)
      (F := fun n d => |F d| * ((∫ x, χ n (x - d) ∂mb n) / vol n)) (fun d => |F d|)
      (.of_forall fun n => (hm.abs.mul (BM.m (by bm [(bχ n).comp]))).aestronglyMeasurable)
      (vol_pos.mono fun n hn => ae_of_all _ fun d => by
        --> n : ℕ;  hn : 0 < vol n;  d : Space  ⊢ ‖|F d| * ((∫ (x : Space), χ n (x - d) ∂mb n) / vol n)‖ ≤ |F d|
        rw [norm_mul, norm_abs_eq_norm, norm_div, norm_of_nonneg hn.le]
        --> ⊢ ‖F d‖ * (‖∫ (x : Space), χ n (x - d) ∂mb n‖ / vol n) ≤ |F d|
        exact mul_le_of_le_one_right (norm_nonneg _) ((div_le_iff₀ hn).2 (mb_vol n ▸ abs_int_le fun x => χ1 n (x - d))))
      hi.abs (ae_of_all _ fun d => Tendsto.const_mul _ (lim d))
    --> this : Tendsto (fun n => ∫ (a : Space), |F a| * ((∫ (x : Space), χ n (x - a) ∂mb n) / vol n)) atTop (𝓝 (∫ (a : Space), |F a| * 0))
    simpa [Asy, ← mul_div_assoc, integral_div] using this
  --> n : ℕ  ⊢ |…| ≤ ∫ (d : Space), |F d| * ∫ (x : Space), χ n (x - d) ∂mb n
  have i := (hi.abs.comp_fst (mb n)).mul_bdd (g := fun p => χ n (p.2 - p.1))
    (BM.m (by bm [(bχ n).comp])).aestronglyMeasurable (ae_of_all _ fun _ => χ1 _ _)
  --> i : Integrable (fun x => |F x.1| * χ n (x.2 - x.1)) (volume.prod (mb n))
  simp only [← integral_const_mul]
  --> ⊢ |∫ (x : Space), |∫ (y : Space), F (x - y) ∂mb n - ∫ (d : Space), F d| ∂mb n| ≤ ∫ (d : Space), ∫ (a : Space), |F d| * χ n (a - d) ∂mb n
  rw [integral_integral_swap i]
  --> ⊢ … ≤ ∫ (y : Space), ∫ (x : Space), |F x| * χ n (y - x) ∂mb n
  refine norm_integral_le_of_norm_le (G := ℝ) i.integral_prod_right (ae_of_all _ fun x => ?_)
  --> x : Space
  --> ⊢ ‖|∫ (y : Space), F (x - y) ∂mb n - ∫ (d : Space), F d|‖ ≤ ∫ (x_1 : Space), |F x_1| * χ n (x - x_1)
  rw [norm_abs_eq_norm, norm_eq_abs, ← integral_sub_left_eq_self F _ x, conv_sub (hi.comp_sub_left x)]
  --> ⊢ |∫ (y : Space) in (cube 0 (side * ↑n))ᶜ, F (x - y)| ≤ ∫ (x_1 : Space), |F x_1| * χ n (x - x_1)
  refine abs_integral_le_integral_abs.trans (le_of_eq ?_)
  --> ⊢ ∫ (a : Space) in (cube 0 (side * ↑n))ᶜ, |F (x - a)| = ∫ (x_1 : Space), |F x_1| * χ n (x - x_1)
  rw [← integral_indicator (mc _ _).compl, ← integral_sub_left_eq_self _ volume x]
  --> ⊢ ∫ (x_1 : Space), (cube 0 (side * ↑n))ᶜ.indicator (fun a => |F (x - a)|) (x - x_1) = …
  congr with y; /-> y : Space  ⊢ (cube 0 (side * ↑n))ᶜ.indicator (fun a => |F (x - a)|) (x - y) = |F y| * χ n (x - y) -/ by_cases h : x - y ∈ cube 0 (side * n) <;> simp [χ, h]

structure IB (f : Space → ℝ) : Prop where
  b : BM f
  i : Integrable f
section
variable {f g : Space → ℝ}
lemma IB.add (hf : IB f) (hg : IB g) : IB fun d => f d + g d := ⟨hf.b.add hg.b, hf.i.add hg.i⟩
lemma IB.sub (hf : IB f) (hg : IB g) : IB fun d => f d - g d := ⟨hf.b.sub hg.b, hf.i.sub hg.i⟩
lemma IB.mul (hf : IB f) (hg : BM g) : IB fun d => f d * g d :=
  ⟨hf.b.mul hg, hf.i.mul_bdd hg.m.aestronglyMeasurable (ae_of_all _ hg.b.choose_spec)⟩
lemma IB.smul (hf : IB f) (c : ℝ) : IB fun d => c * f d := ⟨(BM.const c).mul hf.b, hf.i.const_mul c⟩
lemma IB.shift (hf : IB f) (x : Space) : IB fun d => f (x - d) := ⟨hf.b.comp (by fun_prop), hf.i.comp_sub_left x⟩
lemma IB.sum {n : ℕ} {f : ℕ → Space → ℝ} (h : ∀ i < n, IB (f i)) : IB fun d => ∑ i ∈ Finset.range n, f i d :=
  ⟨.sum fun i hi => (h i (by simpa using hi)).b, integrable_finsetSum _ fun i hi => (h i (by simpa using hi)).i⟩
lemma IB.near (hf : IB f) : Near (fun n x => ∫ y, f (x - y) ∂mb n) (∫ d, f d) := near_conv hf.b.m hf.i
lemma IB.mem (hf : IB f) : MemLp f 2 := (memLp_two_iff_integrable_sq hf.i.1).2 (by simpa [sq] using (hf.mul hf.b).i)
def IB.vec (hf : IB f) (x : Space) : Lp ℝ 2 (volume : Measure Space) := (hf.shift x).mem.toLp _
lemma IB.inner (hf : IB f) (hg : IB g) (x y : Space) : ⟪hf.vec x, hg.vec y⟫ = ∫ z, f (x - z) * g (y - z) := by
  rw [L2.inner_def]; apply integral_congr_ae
  --> ⊢ (fun a => ⟪↑↑(hf.vec x) a, ↑↑(hg.vec y) a⟫) =ᵐ[volume] fun a => f (x - a) * g (y - a)
  filter_upwards [(hf.shift x).mem.coeFn_toLp, (hg.shift y).mem.coeFn_toLp] with z h1 h2
  --> z : Space;  h1 : ↑↑(MemLp.toLp (fun d => f (x - d)) ⋯) z = f (x - z)
  --> h2 : ↑↑(MemLp.toLp (fun d => g (y - d)) ⋯) z = g (y - z)
  --> ⊢ ⟪↑↑(hf.vec x) z, ↑↑(hg.vec y) z⟫ = f (x - z) * g (y - z)
  simp [IB.vec, h1, h2, mul_comm]
def boxv (n : ℕ) : Lp ℝ 2 (volume : Measure Space) :=
  indicatorConstLp 2 (cube_compact 0 (side * n)).measurableSet (cube_compact _ _).measure_ne_top 1
lemma IB.inner_box (hf : IB f) (n : ℕ) (x : Space) : ⟪boxv n, hf.vec x⟫ = ∫ z, f (x - z) ∂mb n := by
  rw [boxv, L2.inner_indicatorConstLp_one]
  --> ⊢ ∫ (x_1 : Space) in cube 0 (side * ↑n), ↑↑(hf.vec x) x_1 = ∫ (z : Space), f (x - z) ∂mb n
  exact integral_congr_ae (ae_restrict_of_ae (hf.shift x).mem.coeFn_toLp)
lemma box_box (n : ℕ) : ⟪boxv n, boxv n⟫ = vol n := by
  rw [boxv, L2.inner_indicatorConstLp_one, setIntegral_indicatorConstLp (cube_compact _ _).measurableSet]
  --> ⊢ volume.real (cube 0 (side * ↑n) ∩ cube 0 (side * ↑n)) • 1 = vol n
  simp [box_vol]
end

lemma gs_int {a : ℝ} (h : 0 < a) : ∫ d, gs a d = gi a := by
  simp only [gs, ← neg_mul]
  --> ⊢ ∫ (d : Space), rexp (-a * ‖d‖ ^ 2) = gi a
  rw [GaussianFourier.integral_rexp_neg_mul_sq_norm h, gi, sqrt_eq_rpow, ← rpow_natCast _ 3, ← rpow_mul (by positivity)]
  --> ⊢ (π / a) ^ (↑(Module.finrank ℝ Space) / 2) = (π / a) ^ (1 / 2 * ↑3)
  norm_num
lemma gs_le {a : ℝ} (h : 0 ≤ a) (d) : |gs a d| ≤ 1 := by simp [gs]; /-> ⊢ 0 ≤ a * ‖d‖ ^ 2 -/ positivity
lemma gi_pos {a : ℝ} (h : 0 < a) : 0 < gi a := by unfold gi; positivity
lemma gs_ib {a : ℝ} (h : 0 < a) : IB (gs a) :=
  ⟨⟨by unfold gs; fun_prop, 1, gs_le h.le⟩, .of_integral_ne_zero (gs_int h ▸ (gi_pos h).ne')⟩
lemma gs_conv {a b : ℝ} (ha : 0 < a) (hb : 0 < b) (x y : Space) :
    ∫ z, gs a (x - z) * gs b (y - z) = gi (a + b) * gs (a * b / (a + b)) (x - y) := by
  rw [← gs_int (add_pos ha hb), ← integral_sub_left_eq_self (gs (a + b)) _ ((a + b)⁻¹ • (a • x + b • y)), ← integral_mul_const]
  --> ⊢ … = ∫ (a_1 : Space), gs (a + b) ((a + b)⁻¹ • (a • x + b • y) - a_1) * gs (a * b / (a + b)) (x - y) ∂volume
  congr with z; simp only [gs, ← exp_add]; congr 1
  --> z : Space
  --> ⊢ -(a * ‖x - z‖ ^ 2) + -(b * ‖y - z‖ ^ 2) = -((a + b) * ‖(a + b)⁻¹ • (a • x + b • y) - z‖ ^ 2) + -(a * b / (a + b) * ‖x - y‖ ^ 2)
  simp [EuclideanSpace.norm_sq_eq, Fin.sum_univ_three]; field_simp; ring
lemma gs_pd {a : ℝ} (ha : 0 < a) : PD fun x y => gs a (x - y) := by
  have h := mul_pos two_pos ha; have g := gi_pos (add_pos h h)
  --> h : 0 < 2 * a;  g : 0 < gi (2 * a + 2 * a)
  convert (PD.inner (gs_ib h).vec).smul (inv_pos.2 g).le using 3
  --> x✝¹ x✝ : Space  ⊢ gs a (x✝¹ - x✝) = (gi (2 * a + 2 * a))⁻¹ * ⟪⋯.vec x✝¹, ⋯.vec x✝⟫
  rw [IB.inner, gs_conv h h, inv_mul_cancel_left₀ g.ne']; congr 1; field_simp; /-> ⊢ 1 + 1 = 2 -/ ring

def mix (n : ℕ) (e c : ℕ → ℝ) (x : ℝ) : ℝ := ∑ k ∈ Finset.range n, c k * exp (-(e k * x))
def mx (n : ℕ) (e c : ℕ → ℝ) (d : Space) : ℝ := ∑ k ∈ Finset.range n, c k * gs (e k) d
section
variable {n n' : ℕ} {e e' : ℕ → ℝ} (c c' : ℕ → ℝ) (h : ∀ k < n, 0 < e k)
include h
lemma mx_ib : IB (mx n e c) := .sum fun k hk => (gs_ib (h k hk)).smul _
lemma mx_mul {f : Space → ℝ} (hf : BM f) (x : Space) {v : ℕ → ℝ} (hv : ∀ k < n, ∫ z, gs (e k) (x - z) * f z = v k) :
    ∫ z, mx n e c (x - z) * f z = ∑ k ∈ Finset.range n, c k * v k := by
  simp only [mx, Finset.sum_mul, mul_assoc]
  --> ⊢ ∫ (z : Space), ∑ x_1 ∈ Finset.range n, c x_1 * (gs (e x_1) (x - z) * f z) = ∑ k ∈ Finset.range n, c k * v k
  rw [integral_finsetSum _ fun k hk => ((((gs_ib (h k (by simpa using hk))).shift x).mul hf).smul _).i]
  --> ⊢ ∑ i ∈ Finset.range n, ∫ (a : Space), c i * (gs (e i) (x - a) * f a) = ∑ k ∈ Finset.range n, c k * v k
  exact Finset.sum_congr rfl fun k hk => by rw [integral_const_mul, hv k (by simpa using hk)]
lemma mx_int : ∫ d, mx n e c d = ∑ k ∈ Finset.range n, c k * gi (e k) := by
  simpa only [mul_one, integral_sub_left_eq_self] using mx_mul c h (.const 1) 0 (v := fun k => gi (e k)) fun k hk => by
    --> k : ℕ;  hk : k < n  ⊢ ∫ (z : Space), gs (e k) (0 - z) * 1 = gi (e k)
    simp only [mul_one, integral_sub_left_eq_self, gs_int (h k hk)]
lemma mx_conv (h' : ∀ k < n', 0 < e' k) (x y : Space) : ∫ z, mx n e c (x - z) * mx n' e' c' (y - z) =
    mx (n * n') (fun k => e (k / n') * e' (k % n') / (e (k / n') + e' (k % n')))
      (fun k => c (k / n') * c' (k % n') * gi (e (k / n') + e' (k % n'))) (x - y) := by
  rw [mx_mul c h ((mx_ib c' h').shift y).b x fun k hk => by
    --> k : ℕ;  hk : k < n  ⊢ ∫ (z : Space), gs (e k) (x - z) * mx n' e' c' (y - z) = ?m.110 k
    simp only [mul_comm (gs _ _)]
    --> ⊢ ∫ (z : Space), mx n' e' c' (y - z) * gs (e k) (x - z) = ?m.110 k
    exact mx_mul c' h' ((gs_ib (h k hk)).shift x).b y fun l hl => by
      --> l : ℕ;  hl : l < n'  ⊢ ∫ (z : Space), gs (e' l) (y - z) * gs (e k) (x - z) = ?m.124 k l
      simp only [mul_comm (gs (e' l) _)]; /-> ⊢ ∫ (z : Space), gs (e k) (x - z) * gs (e' l) (y - z) = ?m.124 k l -/ exact gs_conv (h k hk) (h' l hl) x y]
  --> ⊢ ∑ k ∈ Finset.range n, c k * ∑ k_1 ∈ Finset.range n', c' k_1 * (gi (e k + e' k_1) * gs (e k * e' k_1 / (e k + e' k_1)) (x - y)) = …
  simp only [mx, Finset.sum_range, Finset.mul_sum, ← Fintype.sum_prod_type']
  --> ⊢ ∑ x_1, c ↑x_1.1 * (c' ↑x_1.2 * (gi (e ↑x_1.1 + e' ↑x_1.2) * gs (e ↑x_1.1 * e' ↑x_1.2 / (e ↑x_1.1 + e' ↑x_1.2)) (x - y))) = ∑ i, c (↑i / n') * c' (↑i % n') * gi (e (↑i / n') + e' (↑i % n')) * gs (e (↑i / n') * e' (↑i % n') / (e (↑i / n') + e' (↑i % n'))) (x - y)
  exact (Fintype.sum_equiv finProdFinEquiv.symm _ _ fun k => by simp [mul_assoc]).symm
lemma pair_pos (h' : ∀ k < n', 0 < e' k) :
    ∀ k < n * n', 0 < e (k / n') * e' (k % n') / (e (k / n') + e' (k % n')) := fun k hk => by
  --> ⊢ 0 < e (k / n') * e' (k % n') / (e (k / n') + e' (k % n'))
  have := h _ (Fin.divNat ⟨k, hk⟩).2; have := h' _ (Fin.modNat ⟨k, hk⟩).2
  --> this✝ : 0 < e ↑⟨k, hk⟩.divNat;  this : 0 < e' ↑⟨k, hk⟩.modNat
  simp only [Fin.coe_divNat, Fin.coe_modNat] at *; /-> this✝ : 0 < e (k / n');  this : 0 < e' (k % n') -/ positivity
end
lemma mx_neg (n e c d) : mx n e c (-d) = mx n e c d := by simp [mx, gs]
lemma mx_zero (n e c) : mx n e c 0 = ∑ k ∈ Finset.range n, c k := by simp [mx, gs]
end HEG
end

/-! ## Replacing the Coulomb energy by a smooth pair potential -/
noncomputable section
namespace HEG
open Real Filter Topology Set

def Vl (α : ℝ) (d : Space) : ℝ := 2 / √π * ∫ t in Ioc 0 α, gs (t ^ 2) d
def Vs (α : ℝ) (d : Space) : ℝ := 1 / ‖d‖ - Vl α d
variable {α : ℝ}

lemma Vl_bm (α : ℝ) : BM (Vl α) :=
  (BM.const _).mul (.integral ⟨by unfold gs; fun_prop, 1, fun p => gs_le (sq_nonneg _) _⟩)
lemma Vs_meas (α : ℝ) : Measurable (Vs α) := Measurable.sub (by fun_prop) (Vl_bm α).m
lemma Vl_pd (α : ℝ) : PD fun x y => Vl α (x - y) := by
  refine PD.smul (fun ι _ X => .of_dotProduct_mulVec_nonneg ?_ fun c => ?_) (by positivity)
  --> ι : Type;  x✝ : Fintype ι;  X : ι → Space
  --> ⊢ (Matrix.of fun i j => ∫ (t : ℝ) in Ioc 0 α, gs (t ^ 2) (X i - X j)).IsHermitian
  · ext i j; /-> i j : ι  ⊢ ….conjTranspose i j = Matrix.of (fun i j => ∫ (t : ℝ) in Ioc 0 α, gs (t ^ 2) (X i - X j)) i j -/ simp [gs, norm_sub_rev]
  --> ι : Type;  x✝ : Fintype ι;  X : ι → Space;  c : ι → ℝ
  --> ⊢ 0 ≤ star c ⬝ᵥ (Matrix.of fun i j => ∫ (t : ℝ) in Ioc 0 α, gs (t ^ 2) (X i - X j)).mulVec c
  have := setIntegral_nonneg (μ := volume) (measurableSet_Ioc (a := 0) (b := α)) fun t ht => (gs_pd (pow_pos ht.1 2)).quad X c
  --> this : 0 ≤ ∫ (x : ℝ) in Ioc 0 α, ∑ i, ∑ j, c i * (gs (x ^ 2) (X i - X j) * c j)
  rw [integral_finsetSum _ fun i _ => Continuous.integrableOn_Ioc (by unfold gs; fun_prop)] at this
  --> this : 0 ≤ ∑ i, ∫ (a : ℝ) in Ioc 0 α, ∑ j, c i * (gs (a ^ 2) (X i - X j) * c j)
  refine this.trans (Finset.sum_congr rfl fun i _ => ?_).le
  --> i : ι;  x✝ : i ∈ Finset.univ
  --> ⊢ ∫ (a : ℝ) in Ioc 0 α, ∑ j, c i * (gs (a ^ 2) (X i - X j) * c j) = star c i * … c i
  rw [integral_finsetSum _ fun i _ => Continuous.integrableOn_Ioc (by unfold gs; /-> x✝¹ : i✝ ∈ Finset.univ  ⊢ Continuous fun a => c i✝ * (rexp (-(a ^ 2 * ‖X i✝ - X i‖ ^ 2)) * c i) -/ fun_prop)]
  --> ⊢ ∑ i_1, ∫ (a : ℝ) in Ioc 0 α, c i * (gs (a ^ 2) (X i - X i_1) * c i_1) = …
  simp [integral_const_mul, integral_mul_const, Matrix.mulVec, dotProduct, Finset.mul_sum]
lemma gs_t (t : ℝ) (d : Space) : gs (t ^ 2) d = exp (-‖d‖ ^ 2 * t ^ 2) := by unfold gs; /-> ⊢ rexp (-(t ^ 2 * ‖d‖ ^ 2)) = rexp (-‖d‖ ^ 2 * t ^ 2) -/ ring_nf
lemma gs_ti {d : Space} (hd : d ≠ 0) : Integrable fun t : ℝ => gs (t ^ 2) d := by
  simp only [gs_t]; /-> ⊢ Integrable (fun t => rexp (-‖d‖ ^ 2 * t ^ 2)) volume -/ exact integrable_exp_neg_mul_sq (by positivity)
lemma Vs_eq (h : 0 < α) {d : Space} (hd : d ≠ 0) : Vs α d = 2 / √π * ∫ t in Ioi α, gs (t ^ 2) d := by
  have := setIntegral_union (Ioc_disjoint_Ioi_same (a := 0) (b := α)) measurableSet_Ioi
    (gs_ti hd).integrableOn (gs_ti hd).integrableOn
  --> this : ∫ (x : ℝ) in Ioc 0 α ∪ Ioi α, gs (x ^ 2) d ∂volume = ∫ (x : ℝ) in Ioc 0 α, gs (x ^ 2) d ∂volume + ∫ (x : ℝ) in Ioi α, gs (x ^ 2) d ∂volume
  rw [Ioc_union_Ioi_eq_Ioi h.le] at this
  --> this : ∫ (x : ℝ) in Ioi 0, gs (x ^ 2) d ∂volume = …
  rw [Vs, Vl, sub_eq_iff_eq_add', ← mul_add, ← this]
  --> ⊢ 1 / ‖d‖ = 2 / √π * ∫ (x : ℝ) in Ioi 0, gs (x ^ 2) d ∂volume
  simp only [gs_t, integral_gaussian_Ioi, sqrt_div pi_pos.le, sqrt_sq (norm_nonneg d)]; /-> ⊢ 1 / ‖d‖ = 2 / √π * (√π / ‖d‖ / 2) -/ field_simp
lemma Vs_nonneg (h : 0 < α) (d : Space) (hd : d ≠ 0) : 0 ≤ Vs α d := by rw [Vs_eq h hd]; unfold gs; /-> ⊢ 0 ≤ 2 / √π * ∫ (t : ℝ) in Ioi α, rexp (-(t ^ 2 * ‖d‖ ^ 2)) -/ positivity
lemma Vs_int (h : 0 < α) : ∫ d, Vs α d = π / α ^ 2 := by
  have e : EqOn (fun t => √π ^ 3 * t ^ (-3 : ℝ)) (fun t => ∫ d, gs (t ^ 2) d) (Ioi α) := fun t ht => by
    --> t : ℝ;  ht : t ∈ Ioi α  ⊢ (fun t => √π ^ 3 * t ^ (-3)) t = (fun t => ∫ (d : Space), gs (t ^ 2) d) t
    have t0 := h.trans ht
    --> t0 : 0 < t
    simp only [gs_int (pow_pos t0 2), gi, sqrt_div pi_pos.le, sqrt_sq t0.le, rpow_neg t0.le, rpow_ofNat]; /-> ⊢ √π ^ 3 * (t ^ 3)⁻¹ = (√π / t) ^ 3 -/ field_simp
  have i : Integrable (fun p : ℝ × Space => gs (p.1 ^ 2) p.2) ((volume.restrict (Ioi α)).prod volume) := by
    refine (integrable_prod_iff (Continuous.aestronglyMeasurable (by unfold gs; fun_prop))).2
      ⟨(ae_restrict_mem measurableSet_Ioi).mono fun t ht => (gs_ib (pow_pos (h.trans ht) 2)).i, ?_⟩
    --> ⊢ Integrable (fun x => ∫ (y : Space), ‖gs ((x, y).1 ^ 2) (x, y).2‖) (volume.restrict (Ioi α))
    simpa [gs, IntegrableOn] using IntegrableOn.congr_fun ((integrableOn_Ioi_rpow_of_lt (by norm_num) h).const_mul _) e measurableSet_Ioi
  rw [integral_congr_ae ((Measure.ae_ne _ 0).mono fun d => Vs_eq h), integral_const_mul,
    ← integral_integral_swap (f := fun t d => gs (t ^ 2) d) i, ← setIntegral_congr_fun measurableSet_Ioi e,
    integral_const_mul, integral_Ioi_rpow_of_lt (by norm_num) h]
  --> ⊢ 2 / √π * (√π ^ 3 * (-α ^ (-3 + 1) / (-3 + 1))) = π / α ^ 2
  norm_num; field_simp; /-> ⊢ √π ^ 2 = π -/ exact sq_sqrt pi_pos.le
lemma Vs_i (h : 0 < α) : Integrable (Vs α) := .of_integral_ne_zero (by rw [Vs_int h]; /-> ⊢ π / α ^ 2 ≠ 0 -/ positivity)

lemma Vs_sub {a b : ℝ} (ha : 0 < a) (hab : a ≤ b) (d : Space) :
    2 / √π * (b - a) * gs ((a * a + a * b + b * b) / 3) d ≤ Vs a d - Vs b d := by
  have c : Continuous fun t : ℝ => gs (t ^ 2) d := by unfold gs; /-> ⊢ Continuous fun t => rexp (-(t ^ 2 * ‖d‖ ^ 2)) -/ fun_prop
  rw [Vs, Vs, sub_sub_sub_cancel_left, Vl, Vl, ← mul_sub, ← intervalIntegral.integral_of_le ha.le,
    ← intervalIntegral.integral_of_le (ha.le.trans hab), intervalIntegral.integral_interval_sub_left
    (c.intervalIntegrable _ _) (c.intervalIntegrable _ _), mul_assoc]
  --> ⊢ 2 / √π * ((b - a) * gs ((a * a + a * b + b * b) / 3) d) ≤ 2 / √π * ∫ (x : ℝ) in a..b, gs (x ^ 2) d
  gcongr
  --> ⊢ (b - a) * gs ((a * a + a * b + b * b) / 3) d ≤ ∫ (x : ℝ) in a..b, gs (x ^ 2) d
  set m := (a * a + a * b + b * b) / 3
  --> ⊢ (b - a) * gs m d ≤ ∫ (x : ℝ) in a..b, gs (x ^ 2) d
  refine le_trans (le_of_eq ?_) (intervalIntegral.integral_mono (f := fun t => gs m d * ((1 + m * ‖d‖ ^ 2) - ‖d‖ ^ 2 * t ^ 2))
    hab (Continuous.intervalIntegrable (by fun_prop) _ _) (c.intervalIntegrable _ _) fun t => ?_)
  --> ⊢ (b - a) * gs m d = ∫ (u : ℝ) in a..b, gs m d * (1 + m * ‖d‖ ^ 2 - ‖d‖ ^ 2 * u ^ 2)
  · rw [intervalIntegral.integral_const_mul, intervalIntegral.integral_sub intervalIntegrable_const
      (Continuous.intervalIntegrable (by fun_prop) _ _), intervalIntegral.integral_const_mul, integral_pow,
      intervalIntegral.integral_const]
    --> ⊢ (b - a) * gs m d = gs m d * ((b - a) • (1 + m * ‖d‖ ^ 2) - ‖d‖ ^ 2 * ((b ^ (2 + 1) - a ^ (2 + 1)) / (↑2 + 1)))
    simp only [m, smul_eq_mul]; push_cast; /-> ⊢ (b - a) * gs ((a * a + a * b + b * b) / 3) d = gs ((a * a + a * b + b * b) / 3) d * ((b - a) * (1 + (a * a + a * b + b * b) / 3 * ‖d‖ ^ 2) - ‖d‖ ^ 2 * ((b ^ 3 - a ^ 3) / (2 + 1))) -/ ring
  --> t : ℝ  ⊢ (fun t => gs m d * (1 + m * ‖d‖ ^ 2 - ‖d‖ ^ 2 * t ^ 2)) t ≤ gs (t ^ 2) d
  · dsimp only
    --> ⊢ gs m d * (1 + m * ‖d‖ ^ 2 - ‖d‖ ^ 2 * t ^ 2) ≤ gs (t ^ 2) d
    rw [show gs (t ^ 2) d = gs m d * exp ((m - t ^ 2) * ‖d‖ ^ 2) by simp only [gs, ← exp_add]; /-> ⊢ rexp (-(t ^ 2 * ‖d‖ ^ 2)) = rexp (-(m * ‖d‖ ^ 2) + (m - t ^ 2) * ‖d‖ ^ 2) -/ ring_nf]
    --> ⊢ gs m d * (1 + m * ‖d‖ ^ 2 - ‖d‖ ^ 2 * t ^ 2) ≤ gs m d * rexp ((m - t ^ 2) * ‖d‖ ^ 2)
    exact mul_le_mul_of_nonneg_left (by linarith [add_one_le_exp ((m - t ^ 2) * ‖d‖ ^ 2)]) (exp_pos _).le

lemma cell_int (n : ℕ) (F : Space → ℝ) :
    ∫ t in Icc (0 : Fin 3 → ℝ) (fun _ => n), F (∑ k, t k • edge k) = (side ^ 3)⁻¹ * ∫ y, F y ∂mb n := by
  have s0 := side_pos
  --> s0 : 0 < side
  have e (t : Fin 3 → ℝ) : ∑ k, t k • edge k = side • WithLp.toLp 2 t := by
    ext k; /-> k : Fin 3  ⊢ (∑ k, t k • edge k).ofLp k = (side • WithLp.toLp 2 t).ofLp k -/ fin_cases k <;> simp [edge, Fin.sum_univ_three, mul_comm]
  have := Measure.integral_comp_smul_of_nonneg volume ((cube 0 (side * n)).indicator F) side (hR := s0.le)
  --> this : ∫ (x : Space), (cube 0 (side * ↑n)).indicator F (side • x) = (side ^ Module.finrank ℝ Space)⁻¹ • ∫ (x : Space), (cube 0 (side * ↑n)).indicator F x
  simp only [finrank_euclideanSpace_fin, smul_eq_mul] at this
  --> this : … = (side ^ 3)⁻¹ * …
  rw [mb, ← integral_indicator (cube_compact _ _).measurableSet, ← this, ← integral_indicator measurableSet_Icc,
    ← (PiLp.volume_preserving_toLp (Fin 3)).integral_comp (MeasurableEquiv.toLp 2 _).measurableEmbedding]
  --> ⊢ ∫ (x : Fin 3 → ℝ), (Icc 0 fun x => ↑n).indicator (fun t => F (∑ k, t k • edge k)) x = ∫ (x : Fin 3 → ℝ), (cube 0 (side * ↑n)).indicator F (side • WithLp.toLp 2 x) ∂volume
  congr with t
  --> t : Fin 3 → ℝ
  --> ⊢ (Icc 0 fun x => ↑n).indicator (fun t => F (∑ k, t k • edge k)) t = (cube 0 (side * ↑n)).indicator F (side • WithLp.toLp 2 t)
  have : side • WithLp.toLp 2 t ∈ cube 0 (side * n) ↔ t ∈ Icc (0 : Fin 3 → ℝ) (fun _ => n) := by
    simp [cube, s0, Pi.le_def, forall_and]
  --> this : side • WithLp.toLp 2 t ∈ cube 0 (side * ↑n) ↔ t ∈ Icc 0 fun x => ↑n
  classical simp only [indicator_apply, this, e]

lemma bg_eq (h : 0 < α) (n : ℕ) (x : Space) :
    background n x = (side ^ 3)⁻¹ * (∫ y, Vs α (x - y) ∂mb n + ∫ y, Vl α (x - y) ∂mb n) := by
  rw [background, cell_int n fun y => 1 / ‖x - y‖,
    ← integral_add (μ := mb n) ((Vs_i h).comp_sub_left x).integrableOn (by bm [(Vl_bm α).comp])]
  --> ⊢ (side ^ 3)⁻¹ * ∫ (y : Space), 1 / ‖x - y‖ ∂mb n = (side ^ 3)⁻¹ * ∫ (a : Space), Vs α (x - a) + Vl α (x - a) ∂mb n
  simp [Vs]

lemma en_lt {N : ℕ} {w : Space → Space → ℝ} (h : ∀ x y, w x y = w y x) (X : Fin N → Space) :
    en w X = 2 * ∑ i, ∑ j ∈ Finset.Iio i, w (X i) (X j) := by
  simp only [← Finset.filter_gt_eq_Iio, Finset.sum_filter, two_mul]
  --> ⊢ en w X = (∑ x, ∑ a, if a < x then w (X x) (X a) else 0) + ∑ x, ∑ a, if a < x then w (X x) (X a) else 0
  nth_rw 1 [Finset.sum_comm]; simp only [← Finset.sum_add_distrib]
  --> ⊢ en w X = ∑ x, ∑ x_1, ((if x < x_1 then w (X x_1) (X x) else 0) + if x_1 < x then w (X x) (X x_1) else 0)
  refine Finset.sum_congr rfl fun i _ => Finset.sum_congr rfl fun j _ => ?_
  --> i : Fin N;  x✝¹ : i ∈ Finset.univ;  j : Fin N;  x✝ : j ∈ Finset.univ
  --> ⊢ (if i = j then 0 else w (X i) (X j)) = (if i < j then w (X j) (X i) else 0) + if j < i then w (X i) (X j) else 0
  rw [h (X j)]; /-> ⊢ … = (if i < j then w (X i) (X j) else 0) + if j < i then w (X i) (X j) else 0 -/ split_ifs <;> first | omega | simp

lemma PD.charges {Ω : Type} [MeasurableSpace Ω] (μ : Measure Ω) [IsFiniteMeasure μ] {K : Ω → Ω → ℝ} (h : PD K)
    (b : BK K) {N : ℕ} (X : Fin N → Ω) (ρ : ℝ) :
    0 ≤ ∑ i, ∑ j, K (X i) (X j) - 2 * ρ * ∑ i, ∫ y, K (X i) y ∂μ + ρ ^ 2 * ∫ x, ∫ y, K x y ∂μ ∂μ := by
  rcases eq_zero_or_neZero μ with rfl | h0
  --> ⊢ 0 ≤ ∑ i, ∑ j, K (X i) (X j) - 2 * ρ * ∑ i, ∫ (y : Ω), K (X i) y ∂0 + ρ ^ 2 * ∫ (x : Ω), ∫ (y : Ω), K x y ∂0 ∂0
  · simpa using h.quad X 1
  --> h0 : NeZero μ
  have hm : 0 < μ.real Set.univ := measureReal_univ_pos
  obtain ⟨k, hk⟩ : ∃ k, k = -ρ * μ.real univ := ⟨_, rfl⟩
  have p : PD fun x y => ∑ i, ∑ j, K (X i) (X j) + k * ∑ i, K (X i) x + k * ∑ i, K (X i) y + k ^ 2 * K x y := fun ι _ Y => by
    --> ι : Type;  x✝ : Fintype ι;  Y : ι → Ω
    --> ⊢ (Matrix.of fun i j => (fun x y => ∑ i, ∑ j, K (X i) (X j) + k * ∑ i, K (X i) x + k * ∑ i, K (X i) y + k ^ 2 * K x y) (Y i) (Y j)).PosSemidef
    classical
    refine (congrArg Matrix.PosSemidef ?_).mpr ((h _ (Sum.elim X Y)).conjTranspose_mul_mul_same
      (Matrix.of (Sum.elim (fun _ _ => 1) fun a b => if a = b then k else 0)))
    --> ⊢ … = ((Matrix.of (Sum.elim (fun x x_1 => 1) fun a b => if a = b then k else 0)).conjTranspose * Matrix.of fun i j => K (Sum.elim X Y i) (Sum.elim X Y j)) * Matrix.of (Sum.elim (fun x x_1 => 1) fun a b => if a = b then k else 0)
    ext a b
    --> a b : ι  ⊢ Matrix.of (fun i j => …) a b = (… * …) a b
    simp [Matrix.mul_apply, Finset.sum_add_distrib, ← Finset.mul_sum, h.symm (Y a) (X _)]
    --> ⊢ ∑ i, ∑ j, K (X i) (X j) + k * ∑ i, K (X i) (Y a) + k * ∑ i, K (X i) (Y b) + k ^ 2 * K (Y a) (Y b) = ∑ x, ∑ a₁, K (X a₁) (X x) + k * ∑ i, K (X i) (Y a) + (∑ i, K (X i) (Y b) + k * K (Y a) (Y b)) * k
    nth_rw 1 [Finset.sum_comm]; /-> ⊢ ∑ y, ∑ x, K (X x) (X y) + k * ∑ i, K (X i) (Y a) + k * ∑ i, K (X i) (Y b) + k ^ 2 * K (Y a) (Y b) = … -/ ring
  have := p.integral μ (by unfold BK; /-> ⊢ BM fun p => (fun x y => ∑ i, ∑ j, K (X i) (X j) + k * ∑ i, K (X i) x + k * ∑ i, K (X i) y + k ^ 2 * K x y) p.1 p.2 -/ bm [b.comp])
  --> this : 0 ≤ ∫ (x : Ω), ∫ (y : Ω), ∑ i, ∑ j, K (X i) (X j) + k * ∑ i, K (X i) x + k * ∑ i, K (X i) y + k ^ 2 * K x y ∂μ ∂μ
  rw [ii_add, ii_add, ii_add] at this
  --> this : 0 ≤ ∫ (x : Ω), ∫ (y : Ω), ∑ i, ∑ j, K (X i) (X j) ∂μ ∂μ + ∫ (x : Ω), ∫ (y : Ω), k * ∑ i, K (X i) x ∂μ ∂μ + ∫ (x : Ω), ∫ (y : Ω), k * ∑ i, K (X i) y ∂μ ∂μ + ∫ (x : Ω), ∫ (y : Ω), k ^ 2 * K x y ∂μ ∂μ
  rw [← integral_finsetSum]
  --> ⊢ 0 ≤ ∑ i, ∑ j, K (X i) (X j) - 2 * ρ * ∫ (a : Ω), ∑ i, K (X i) a ∂μ + ρ ^ 2 * ∫ (x : Ω), ∫ (y : Ω), K x y ∂μ ∂μ
  · simp only [integral_const_mul k, integral_const_mul (k ^ 2), integral_const, smul_eq_mul,
      integral_const_mul (μ.real univ)] at this
    --> this : 0 ≤ μ.real univ * (μ.real univ * ∑ i, ∑ j, K (X i) (X j)) + k * (μ.real univ * ∫ (a : Ω), ∑ i, K (X i) a ∂μ) + k * (μ.real univ * ∫ (a : Ω), ∑ i, K (X i) a ∂μ) + k ^ 2 * ∫ (a : Ω), ∫ (a_1 : Ω), K a a_1 ∂μ ∂μ
    refine le_of_mul_le_mul_left ?_ (pow_pos hm 2)
    --> ⊢ μ.real univ ^ 2 * 0 ≤ μ.real univ ^ 2 * (… + …)
    subst hk; /-> p : PD fun x y => ∑ i, ∑ j, K (X i) (X j) + -ρ * μ.real univ * ∑ i, K (X i) x + -ρ * μ.real univ * ∑ i, K (X i) y + (-ρ * μ.real univ) ^ 2 * K x y;  this : 0 ≤ … + -ρ * μ.real univ * … + -ρ * μ.real univ * … + (-ρ * μ.real univ) ^ 2 * … -/ linear_combination this
  --> ⊢ ∀ i ∈ Finset.univ, Integrable (K (X i)) μ
  bm [b.comp]

lemma coulomb_ge (h : 0 < α) : ∃ e, Asy e ((α / √π + π / (2 * α ^ 2 * side ^ 3)) / side ^ 3) ∧
    ∀ n (x : Fin (n ^ 3) → Space), ∑ i, ∑ j ∈ Finset.Iio i, Vs α (x i - x j) - e n ≤ coulomb n x := by
  have s0 := side_pos
  --> s0 : 0 < side
  have nr := near_conv (Vs_meas α) (Vs_i h)
  --> nr : Near (fun n x => ∫ (y : Space), Vs α (x - y) ∂mb n) (∫ (d : Space), Vs α d)
  set ρ := (side ^ 3)⁻¹ with hρ
  refine ⟨_, (congrArg _ ?_).mp ((Asy.vol.smul (ρ * (α / √π + ρ * (π / α ^ 2)))).add (nr.mean.smul (-ρ ^ 2 / 2))), fun n x => ?_⟩
  --> ⊢ ρ * (α / √π + ρ * (π / α ^ 2)) * 1 + -ρ ^ 2 / 2 * ∫ (d : Space), Vs α d = … / side ^ 3
  · rw [Vs_int h, hρ]; field_simp; /-> ⊢ (side ^ 3 * α ^ 3 + √π * π) * 2 + -(√π * π) = side ^ 3 * α ^ 3 * 2 + √π * π -/ ring
  --> n : ℕ;  x : Fin (n ^ 3) → Space
  --> ⊢ ∑ i, ∑ j < i, Vs α (x i - x j) - (ρ * (α / √π + ρ * (π / α ^ 2)) * vol n + -ρ ^ 2 / 2 * ∫ (x : Space), ∫ (y : Space), Vs α (x - y) ∂mb n ∂mb n) ≤ coulomb n x
  have h1 := (Vl_pd α).charges (mb n) ((Vl_bm α).comp (by fun_prop)) x ρ
  --> h1 : 0 ≤ ∑ i, ∑ j, Vl α (x i - x j) - 2 * ρ * ∑ i, ∫ (y : Space), Vl α (x i - y) ∂mb n + ρ ^ 2 * ∫ (x : Space), ∫ (y : Space), Vl α (x - y) ∂mb n ∂mb n
  have h2 := Finset.sum_le_sum (s := .univ) fun i _ => conv_le (Vs_i h) (Vs_nonneg h) n (x i)
  --> h2 : ∑ i, ∫ (y : Space), Vs α (x i - y) ∂mb n ≤ ∑ i, ∫ (d : Space), Vs α d
  have h3 := en_lt (w := fun x y => Vl α (x - y)) (Vl_pd α).symm x
  --> h3 : en (fun x y => Vl α (x - y)) x = 2 * ∑ i, ∑ j < i, Vl α (x i - x j)
  have h4 (i j) : (if i = j then 0 else Vl α (x i - x j)) = Vl α (x i - x j) - if i = j then 2 / √π * α else 0 := by
    split_ifs with e <;> simp [e, Vl, gs, h.le]
  have h5 (d : Space) : 1 / ‖d‖ = Vs α d + Vl α d := by simp [Vs]
  have h6 : (n : ℝ) ^ 3 = ρ * vol n := by rw [hρ, vol]; /-> ⊢ ↑n ^ 3 = (side ^ 3)⁻¹ * (side * ↑n) ^ 3 -/ field_simp
  simp [en, h4, Finset.sum_sub_distrib, Vs_int h, h6] at h2 h3
  --> h2 : ∑ i, ∫ (y : Space), Vs α (x i - y) ∂mb n ≤ ρ * vol n * (π / α ^ 2)
  --> h3 : ∑ x_1, ∑ x_2, Vl α (x x_1 - x x_2) - ρ * vol n * (2 / √π * α) = 2 * ∑ i, ∑ j < i, Vl α (x i - x j)
  rw [coulomb, cell_int]
  --> ⊢ … ≤ ∑ i, ∑ j < i, 1 / ‖x i - x j‖ - ∑ i, background n (x i) + ((side ^ 3)⁻¹ * ∫ (y : Space), background n y ∂mb n) / 2
  simp only [bg_eq h, h5, integral_const_mul, ← Finset.mul_sum, Finset.sum_add_distrib, ← hρ]
  --> ⊢ … ≤ ∑ i, ∑ j < i, Vs α (x i - x j) + ∑ x_1, ∑ x_2 < x_1, Vl α (x x_1 - x x_2) - ρ * (∑ x_1, ∫ (y : Space), Vs α (x x_1 - y) ∂mb n + ∑ x_1, ∫ (y : Space), Vl α (x x_1 - y) ∂mb n) + ρ * (ρ * ∫ (a : Space), ∫ (y : Space), Vs α (a - y) ∂mb n + ∫ (y : Space), Vl α (a - y) ∂mb n ∂mb n) / 2
  rw [integral_add (nr.1 n).int (by bm [(Vl_bm α).comp])]
  --> ⊢ … ≤ … + ρ * (ρ * (∫ (a : Space), (fun n x => ∫ (y : Space), Vs α (x - y) ∂mb n) n a ∂mb n + ∫ (a : Space), ∫ (y : Space), Vl α (a - y) ∂mb n ∂mb n)) / 2
  linear_combination h1 / 2 + mul_le_mul_of_nonneg_left h2 (show 0 ≤ ρ by positivity) + h3 / 2

lemma pair_int {N : ℕ} {F : Space → ℝ} (hm : Measurable F) (hi : Integrable F) (n : ℕ) {i j : Fin N} (hij : j ≠ i) :
    Integrable (fun x => F (x j - x i)) (pw (mb n) N) := by
  rcases N with _ | N
  --> i j : Fin 0  ⊢ Integrable (fun x => F (x j - x i)) (pw (mb n) 0)
  · exact i.elim0
  --> i j : Fin (N + 1)  ⊢ Integrable (fun x => F (x j - x i)) (pw (mb n) (N + 1))
  obtain ⟨j, rfl⟩ := Fin.exists_succAbove_eq hij
  --> j : Fin N;  hij : i.succAbove j ≠ i
  --> ⊢ Integrable (fun x => F (x (i.succAbove j) - x i)) (pw (mb n) (N + 1))
  refine (measurePreserving_piFinSuccAbove (fun _ : Fin (N + 1) => mb n) i).integrable_comp_of_integrable
    (g := fun p => F (p.2 j - p.1)) ?_
  --> ⊢ Integrable (fun p => F (p.2 j - p.1)) ((mb n).prod (Measure.pi fun j => mb n))
  rw [integrable_prod_iff' (Measurable.aestronglyMeasurable (by fun_prop))]
  --> ⊢ (∀ᵐ (y : Fin N → Space) ∂Measure.pi fun j => mb n, Integrable (fun x => F ((x, y).2 j - (x, y).1)) (mb n)) ∧ Integrable (fun y => ∫ (x : Space), ‖F ((x, y).2 j - (x, y).1)‖ ∂mb n) (Measure.pi fun j => mb n)
  refine ⟨ae_of_all _ fun x => (hi.comp_sub_left (x j)).integrableOn, BM.int ?_⟩
  --> ⊢ BM fun y => ∫ (x : Space), ‖F ((x, y).2 j - (x, y).1)‖ ∂mb n
  have := ((near_conv hm.norm hi.norm).1 n).comp (u := fun x : Fin N → Space => x j) (by fun_prop)
  --> this : BM fun x => (fun n x => ∫ (y : Space), ‖F (x - y)‖ ∂mb n) n (x j)
  exact this

lemma pw_mb (n N : ℕ) : pw (mb n) N = volume.restrict (univ.pi fun _ => cube 0 (side * n)) :=
  (Measure.restrict_pi_pi _ _).symm

theorem energy_ge {W : Space → ℝ} (cW : Continuous W) {α' θ : ℝ} (h : 0 < α) (h' : 0 < α') (hθ : θ ∈ Icc 0 1)
    (sW : ∀ d, W (-d) = W d) (hW : ∀ d ≠ 0, W d ≤ θ * Vs α d + (1 - θ) * Vs α' d) :
    ∃ e, Asy e ((θ * (α / √π + π / (2 * α ^ 2 * side ^ 3)) + (1 - θ) * (α' / √π + π / (2 * α' ^ 2 * side ^ 3))) / side ^ 3) ∧
      ∀ n up ψ, IsGas n up ψ → (∫ x, ψ x ^ 2 * (en (fun a b => W (a - b)) x / 2)) - e n ≤ ∫ x, coulomb n x * ψ x ^ 2 := by
  obtain ⟨e, ae, he⟩ := coulomb_ge h; obtain ⟨e', ae', he'⟩ := coulomb_ge h'
  --> e : ℕ → ℝ;  ae : Asy e ((α / √π + π / (2 * α ^ 2 * side ^ 3)) / side ^ 3)
  --> he : ∀ (n : ℕ) (x : Fin (n ^ 3) → Space), ∑ i, ∑ j < i, Vs α (x i - x j) - e n ≤ coulomb n x
  --> e' : ℕ → ℝ;  ae' : Asy e' ((α' / √π + π / (2 * α' ^ 2 * side ^ 3)) / side ^ 3)
  --> he' : ∀ (n : ℕ) (x : Fin (n ^ 3) → Space), ∑ i, ∑ j < i, Vs α' (x i - x j) - e' n ≤ coulomb n x
  refine ⟨_, (congrArg _ (by ring)).mp ((ae.smul θ).add (ae'.smul (1 - θ))), fun n up ψ ⟨⟨c, s, _, h1⟩, hs⟩ => ?_⟩
  --> n up : ℕ;  ψ : (Fin (n ^ 3) → Space) → ℝ;  x✝ : IsGas n up ψ;  c : ContDiff ℝ (↑⊤) ψ
  --> s : HasCompactSupport ψ
  --> left✝ : ∀ (i j : Fin (n ^ 3)), i ≠ j → (↑i < up ↔ ↑j < up) → ∀ (x : Fin (n ^ 3) → Space), ψ (x ∘ ⇑(Equiv.swap i j)) = -ψ x
  --> h1 : ∫ (x : Fin (n ^ 3) → Space), ψ x ^ 2 = 1
  --> hs : ∀ (x : Fin (n ^ 3) → Space), ψ x ≠ 0 → ∀ (i : Fin (n ^ 3)) (k : Fin 3), (x i).ofLp k ∈ Icc 0 (side * ↑n)
  --> ⊢ … - (θ * e n + (1 - θ) * e' n) ≤ …
  have c2 : Continuous fun x => ψ x ^ 2 := c.continuous.pow 2
  have s2 : HasCompactSupport fun x => ψ x ^ 2 := s.comp_left (g := (· ^ 2)) (by simp)
  have i0 := (c2.integrable_of_hasCompactSupport (μ := volume) s2).mul_const (θ * e n + (1 - θ) * e' n)
  --> i0 : Integrable (fun x => ψ x ^ 2 * (θ * e n + (1 - θ) * e' n)) volume
  simp only [en_lt (w := fun a b => W (a - b)) fun a b => by rw [← sW, neg_sub], mul_div_cancel_left₀ _ (two_ne_zero' ℝ)]
  --> ⊢ (∫ (x : Fin (n ^ 3) → Space), ψ x ^ 2 * ∑ i, ∑ j < i, W (x i - x j)) - (θ * e n + (1 - θ) * e' n) ≤ …
  have i1 : Integrable fun x => ψ x ^ 2 * ∑ i, ∑ j ∈ Finset.Iio i, W (x i - x j) :=
    (c2.mul (by fun_prop)).integrable_of_hasCompactSupport s2.mul_right
  have i2 : Integrable (coulomb n) (pw (mb n) (n ^ 3)) := by
    refine (Integrable.sub (integrable_finsetSum _ fun i _ => integrable_finsetSum _ fun j hj => ?_) ?_).add (integrable_const _)
    --> i : Fin (n ^ 3);  x✝ : i ∈ Finset.univ;  j : Fin (n ^ 3);  hj : j ∈ Finset.Iio i
    --> ⊢ Integrable (fun a => 1 / ‖a i - a j‖) (pw (mb n) (n ^ 3))
    · simpa [Vs] using (pair_int (Vs_meas 1) (Vs_i one_pos) n (Finset.mem_Iio.1 hj).ne').fun_add (g := fun x => Vl 1 (x i - x j)) (by bm [(Vl_bm 1).comp])
    --> ⊢ Integrable (fun x => ∑ i, background n (x i)) (pw (mb n) (n ^ 3))
    · simp only [bg_eq one_pos]
      --> ⊢ Integrable (fun x => ∑ x_1, (side ^ 3)⁻¹ * (∫ (y : Space), Vs 1 (x x_1 - y) ∂mb n + ∫ (y : Space), Vl 1 (x x_1 - y) ∂mb n)) (pw (mb n) (n ^ 3))
      exact (BM.sum fun i _ => (BM.const _).mul (.add (((near_conv (Vs_meas 1) (Vs_i one_pos)).1 n).comp (measurable_pi_apply i))
        (by bm [(Vl_bm 1).comp]))).int
  obtain ⟨C, hC⟩ := s2.exists_bound_of_continuous c2
  --> C : ℝ;  hC : ∀ (x : Fin (n ^ 3) → Space), ‖ψ x ^ 2‖ ≤ C
  replace i2 := i2.mul_bdd c2.aestronglyMeasurable (ae_of_all _ hC)
  --> i2 : Integrable (fun x => coulomb n x * ψ x ^ 2) (pw (mb n) (n ^ 3))
  rw [pw_mb] at i2
  --> i2 : Integrable (fun x => coulomb n x * ψ x ^ 2) (volume.restrict (univ.pi fun x => cube 0 (side * ↑n)))
  replace i2 := IntegrableOn.integrable_of_forall_notMem_eq_zero i2 fun x hx => by
    --> x : Fin (n ^ 3) → Space;  hx : x ∉ univ.pi fun x => cube 0 (side * ↑n)  ⊢ coulomb n x * ψ x ^ 2 = 0
    simp [show ψ x = 0 from by_contra fun h => hx fun i _ => hs x h i]
  --> i2 : Integrable (fun x => coulomb n x * ψ x ^ 2) volume
  rw [← one_mul (θ * e n + _), ← congrArg (· * _) h1, ← integral_mul_const, ← integral_sub i1 i0]
  --> ⊢ ∫ (a : Fin (n ^ 3) → Space), ψ a ^ 2 * ∑ i, ∑ j < i, W (a i - a j) - ψ a ^ 2 * (θ * e n + (1 - θ) * e' n) ≤ …
  refine integral_mono_ae (i1.sub i0) i2 ?_
  --> ⊢ (fun a => …) ≤ᵐ[volume] fun x => coulomb n x * ψ x ^ 2
  have : ∀ᵐ x : Fin (n ^ 3) → Space, ∀ i j, j < i → x i - x j ≠ 0 := by
    simp only [eventually_all]; intro i j hij
    --> i j : Fin (n ^ 3);  hij : j < i  ⊢ ∀ᵐ (x : Fin (n ^ 3) → Space), x i - x j ≠ 0
    refine measure_eq_zero_iff_ae_notMem.1 (Measure.addHaar_submodule volume (LinearMap.ker
      (LinearMap.proj (R := ℝ) (φ := fun _ => Space) i - LinearMap.proj j)) fun h => ?_)
    --> h : (LinearMap.proj i - LinearMap.proj j).ker = ⊤  ⊢ False
    simpa [hij.ne] using Submodule.eq_top_iff'.1 h (Pi.single i (EuclideanSpace.single 0 1))
  filter_upwards [this] with x hx
  --> x : Fin (n ^ 3) → Space;  hx : ∀ (i j : Fin (n ^ 3)), j < i → x i - x j ≠ 0
  --> ⊢ ψ x ^ 2 * ∑ i, ∑ j < i, W (x i - x j) - ψ x ^ 2 * (θ * e n + (1 - θ) * e' n) ≤ coulomb n x * ψ x ^ 2
  rw [← mul_sub, mul_comm]; gcongr
  --> ⊢ ∑ i, ∑ j < i, W (x i - x j) - (θ * e n + (1 - θ) * e' n) ≤ coulomb n x
  have := Finset.sum_le_sum (s := .univ) fun i _ => Finset.sum_le_sum fun j hj => hW _ (hx i j (Finset.mem_Iio.1 hj))
  --> this : ∑ i, ∑ i_1 < i, W (x i - x i_1) ≤ ∑ i, ∑ i_1 < i, (θ * Vs α (x i - x i_1) + (1 - θ) * Vs α' (x i - x i_1))
  simp only [Finset.sum_add_distrib, ← Finset.mul_sum] at this
  --> this : ∑ i, ∑ i_1 < i, W (x i - x i_1) ≤ θ * ∑ i, ∑ i_1 < i, Vs α (x i - x i_1) + (1 - θ) * ∑ i, ∑ i_1 < i, Vs α' (x i - x i_1)
  linear_combination this + mul_le_mul_of_nonneg_left (he n x) hθ.1 + mul_le_mul_of_nonneg_left (he' n x) (sub_nonneg.2 hθ.2)
end HEG
end

/-! ## Bounds on the pressure in the thermodynamic limit, and how they give the claim -/
noncomputable section
namespace HEG
open Real Filter Topology Set
open scoped RealInnerProductSpace

def mo (n : ℕ) : Measure Om := (mb n).prod .count
instance (n : ℕ) : IsFiniteMeasure (mo n) := by unfold mo; /-> ⊢ IsFiniteMeasure ((mb n).prod Measure.count) -/ infer_instance
lemma int_om {n : ℕ} {f : Om → ℝ} (h : BM f) : ∫ x, f x ∂mo n = ∫ x, f (x, true) + f (x, false) ∂mb n := by
  rw [mo, integral_prod _ h.int]; /-> ⊢ ∫ (x : Space), ∫ (y : Bool), f (x, y) ∂Measure.count ∂mb n = ∫ (x : Space), f (x, true) + f (x, false) ∂mb n -/ simp
lemma int_fst {n : ℕ} (f : Space → ℝ) : ∫ x, f x.1 ∂mo n = 2 * ∫ x, f x ∂mb n := by
  rw [mo, integral_fun_fst]; /-> ⊢ Measure.count.real univ • ∫ (x : Space), f x ∂mb n = 2 * ∫ (x : Space), f x ∂mb n -/ simp [Measure.real, -Bool.univ_eq]
lemma mo_vol (n : ℕ) : (mo n).real univ = 2 * vol n := by simpa [mb_vol] using int_fst (n := n) fun _ => 1
lemma ker_bk {f : Bool → Space → ℝ} (h : ∀ s, BM (f s)) : BK (ker f) := by
  convert BM.ite' (p := fun p : Om × Om => p.1.2 = p.2.2) (f := fun p => f true (p.1.1 - p.2.1))
    (g := fun p => f false (p.1.1 - p.2.1)) (measurableSet_eq_fun (by fun_prop) (by fun_prop))
    ((h _).comp (by fun_prop)) ((h _).comp (by fun_prop))
  --> ⊢ BK (ker f) ↔ BM fun x => if x.1.2 = x.2.2 then f true (x.1.1 - x.2.1) else f false (x.1.1 - x.2.1)
  unfold BK ker; congr! 2 with p; /-> p : Om × Om  ⊢ f (p.1.2 == p.2.2) (p.1.1 - p.2.1) = if p.1.2 = p.2.2 then f true (p.1.1 - p.2.1) else f false (p.1.1 - p.2.1) -/ split_ifs with e <;> simp [e, beq_eq_decide]
lemma int_ker {f : Bool → Space → ℝ} (h : ∀ s, BM (f s)) (n : ℕ) (x : Om) :
    ∫ y, ker f x y ∂mo n = ∫ y, f true (x.1 - y) + f false (x.1 - y) ∂mb n := by
  rw [int_om (by bm [(ker_bk h).comp])]; /-> ⊢ ∫ (x_1 : Space), ker f x (x_1, true) + ker f x (x_1, false) ∂mb n = … -/ rcases x with ⟨x, _ | _⟩ <;> simp [ker, add_comm]
lemma asy_ker {f : Bool → Space → ℝ} (h : ∀ s, IB (f s)) :
    Asy (fun n => ∫ x, ∫ y, ker f x y ∂mo n ∂mo n) (2 * ((∫ d, f true d) + ∫ d, f false d)) := by
  rw [← integral_add (h _).i (h _).i]
  --> ⊢ Asy (fun n => ∫ (x : Om), ∫ (y : Om), ker f x y ∂mo n ∂mo n) (2 * ∫ (a : Space), f true a + f false a)
  convert ((h true).add (h false)).near.mean.smul 2 using 2
  --> x✝ : ℕ
  --> ⊢ ∫ (x : Om), ∫ (y : Om), ker f x y ∂mo x✝ ∂mo x✝ = 2 * ∫ (x : Space), ∫ (y : Space), f true (x - y) + f false (x - y) ∂mb x✝ ∂mb x✝
  simp only [int_ker fun s => (h s).b, ← int_fst]
lemma ker_symm {f : Bool → Space → ℝ} (h : ∀ s d, f s (-d) = f s d) (x y : Om) : ker f x y = ker f y x := by
  rw [ker, ← h, neg_sub, Bool.beq_comm, ker]
lemma same_bm {f : Space → ℝ} (h : BM f) (s) : BM (same f s) := h.ite (.const 0)
lemma same_ib {f : Space → ℝ} (h : IB f) : ∀ s, IB (same f s)
  | true => h
  | false => ⟨.const 0, integrable_zero _ _ _⟩

structure KOK (L : Space → ℝ) (ν : ℝ) : Prop where
  pd : PD fun x y => L (x - y)
  b : BM L
  ν0 : 0 < ν
  dg : L 0 = 1 - ν

variable {L L' : Space → ℝ} {ν ν' z z' p : ℝ} {w : Bool → Space → ℝ}
lemma pd_same (h : PD fun x y => L (x - y)) : PD (ker (same L)) := by
  convert (h.comp (Prod.fst : Om → _)).mul (PD.inner fun x : Om => EuclideanSpace.single x.2 (1 : ℝ)) using 3
  --> x✝¹ x✝ : Om
  --> ⊢ ker (same L) x✝¹ x✝ = L (x✝¹.1 - x✝.1) * ⟪EuclideanSpace.single x✝¹.2 1, EuclideanSpace.single x✝.2 1⟫
  simp [ker, same, EuclideanSpace.inner_single_left]
lemma KOK.ok (h : KOK L ν) (b : ∀ s, BM (w s)) (e : ∀ s d, w s (-d) = w s d) (w0 : ∀ s d, 0 ≤ w s d) :
    OK (ker (same L)) (ker w) ν :=
  ⟨pd_same h.pd, ker_bk (same_bm h.b), h.ν0, by simp [ker, same, h.dg], ker_bk b, ker_symm e, fun _ _ => w0 _ _⟩
lemma KOK.ok0 (h : KOK L ν) : OK (ker (same L)) (fun _ _ => 0) ν :=
  h.ok (w := fun _ _ => 0) (fun _ => .const 0) (fun _ _ => rfl) fun _ _ => le_rfl

/-- At fugacity `z`, the pressure over the temperature is at most `p`. -/
def Good (L : Space → ℝ) (ν : ℝ) (w : Bool → Space → ℝ) (z p : ℝ) : Prop :=
  OK (ker (same L)) (ker w) ν ∧ ∃ e, Asy e p ∧ ∀ n, Xi (mo n) (ker (same L)) (ker w) z ≤ exp (e n)

lemma KOK.good (h : KOK L ν) : Good L ν (fun _ _ => 0) 0 0 := by
  refine ⟨h.ok0, 0, by simp [Asy], fun n => ?_⟩
  --> n : ℕ  ⊢ Xi (mo n) (ker (same L)) (ker fun x x_1 => 0) 0 ≤ rexp (0 n)
  rw [Xi, tsum_eq_single 0 fun N hN => by simp [term, hN]]
  --> ⊢ term (mo n) (ker (same L)) (ker fun x x_1 => 0) 0 (fun x x_1 => 1) 0 ≤ rexp (0 n)
  simp [term, wt, jas, en, Measure.real]

theorem Good.free (G : Good L ν (fun _ _ => 0) z p) (hz : 0 ≤ z) (hz' : z ≤ z') {K M : Space → ℝ} (bL : BM L)
    (iK : IB K) (bM : BM M) (hM : ∀ x y, ∫ u, K (x - u) * L (u - y) = M (x - y)) :
    Good L ν (fun _ _ => 0) z' (p + 2 * (z' - z - (∫ d, K d * (2 * L d - K d)) * (z' ^ 2 - z ^ 2) / 2 +
      (∫ d, K d * M d) * (z' ^ 3 - z ^ 3) / 3)) := by
  obtain ⟨h : OK _ (fun _ _ => 0) _, e, ae, he⟩ := G
  --> h : OK (ker (same L)) (fun x x_1 => 0) ν;  e : ℕ → ℝ;  ae : Asy e p
  --> he : ∀ (n : ℕ), Xi (mo n) (ker (same L)) (ker fun x x_1 => 0) z ≤ rexp (e n)
  have bK := ker_bk (same_bm iK.b)
  --> bK : BK (ker (same K))
  let T1 (n) := ∫ x, ∫ y, ker (same K) x y * (2 * ker (same L) x y - ker (same K) x y) ∂mo n ∂mo n
  let T2 (n) := ∫ x, ∫ y, ker (same K) x y * ∫ u, ker (same K) x u * ker (same L) u y ∂mo n ∂mo n ∂mo n
  have a1 : Asy T1 (2 * ∫ d, K d * (2 * L d - K d)) := by
    refine (congrArg₂ Asy ?_ (by simp [same])).mp (asy_ker (same_ib (iK.mul (g := fun d => 2 * L d - K d) (by bm [iK.b]))))
    --> ⊢ (fun n => ∫ (x : Om), ∫ (y : Om), ker (same fun d => K d * (2 * L d - K d)) x y ∂mo n ∂mo n) = T1
    ext n; simp only [T1]; congr with x; congr with y; unfold ker same; /-> n : ℕ;  x y : Om  ⊢ (if (x.2 == y.2) = true then (fun d => K d * (2 * L d - K d)) (x.1 - y.1) else 0) = (if (x.2 == y.2) = true then K (x.1 - y.1) else 0) * ((2 * if (x.2 == y.2) = true then L (x.1 - y.1) else 0) - if (x.2 == y.2) = true then K (x.1 - y.1) else 0) -/ split_ifs <;> simp
  have a2 : Asy T2 (2 * ∫ d, K d * M d) := by
    obtain ⟨C, hC⟩ := bL.b
    --> C : ℝ;  hC : ∀ (x : Space), |L x| ≤ C
    have aK : IB fun d => |K d| := ⟨iK.b.abs, iK.i.abs⟩
    have C0 := (abs_nonneg _).trans (hC 0)
    --> C0 : 0 ≤ C
    refine (congrArg₂ Asy ?_ rfl).mp (((iK.mul bM).near.approx aK.near
      (f := fun n x => ∫ y, K (x - y) * ∫ u, K (x - u) * L (u - y) ∂mb n ∂mb n) (by bm [iK.b.comp, bL.comp])
      (C := (∫ d, |K d|) * C) fun n x => ?_).mean.smul 2)
    --> ⊢ (fun n => 2 * ∫ (x : Space), ∫ (y : Space), K (x - y) * ∫ (u : Space), K (x - u) * L (u - y) ∂mb n ∂mb n ∂mb n) = T2
    · ext n; rw [← int_fst]; simp only [T2]; congr with x
      --> n : ℕ;  x : Om
      --> ⊢ ∫ (y : Space), K (x.1 - y) * ∫ (u : Space), K (x.1 - u) * L (u - y) ∂mb n ∂mb n = ∫ (y : Om), ker (same K) x y * ∫ (u : Om), ker (same K) x u * ker (same L) u y ∂mo n ∂mo n
      simp (disch := bm [bK.comp, h.bL.comp]; done) only [int_om]
      --> ⊢ … = ∫ (x_1 : Space), ker (same K) x (x_1, true) * ∫ (x_2 : Space), ker (same K) x (x_2, true) * ker (same L) (x_2, true) (x_1, true) + ker (same K) x (x_2, false) * ker (same L) (x_2, false) (x_1, true) ∂mb n + ker (same K) x (x_1, false) * ∫ (x_2 : Space), ker (same K) x (x_2, true) * ker (same L) (x_2, true) (x_1, false) + ker (same K) x (x_2, false) * ker (same L) (x_2, false) (x_1, false) ∂mb n ∂mb n
      rcases x with ⟨x, _ | _⟩ <;> simp [ker, same]
    --> n : ℕ;  x : Space
    --> ⊢ |∫ (y : Space), K (x - y) * ∫ (u : Space), K (x - u) * L (u - y) ∂mb n ∂mb n - ∫ (y : Space), K (x - y) * M (x - y) ∂mb n| ≤ (∫ (d : Space), |K d|) * C * |∫ (y : Space), |K (x - y)| ∂mb n - ∫ (d : Space), |K d||
    have k (y) : |∫ u, K (x - u) * L (u - y) ∂mb n - M (x - y)| ≤ C * |∫ u, |K (x - u)| ∂mb n - ∫ d, (|K d|)| := by
      rw [← hM, conv_sub ((iK.shift x).mul (by bm [bL.comp])).i, ← integral_sub_left_eq_self (fun d => |K d|) _ x,
        conv_sub (aK.shift x).i]
      --> ⊢ |∫ (y_1 : Space) in (cube 0 (side * ↑n))ᶜ, K (x - y_1) * L (y_1 - y)| ≤ C * |∫ (y : Space) in (cube 0 (side * ↑n))ᶜ, |K (x - y)||
      refine le_trans ?_ (mul_le_mul_of_nonneg_left (le_abs_self _) C0)
      --> ⊢ |∫ (y_1 : Space) in (cube 0 (side * ↑n))ᶜ, K (x - y_1) * L (y_1 - y)| ≤ C * ∫ (y : Space) in (cube 0 (side * ↑n))ᶜ, |K (x - y)|
      rw [← integral_const_mul]
      --> ⊢ … ≤ ∫ (a : Space) in (cube 0 (side * ↑n))ᶜ, C * |K (x - a)|
      exact norm_integral_le_of_norm_le (G := ℝ) ((aK.shift x).smul C).i.integrableOn
        (ae_of_all _ fun u => by grw [norm_eq_abs, abs_mul, hC, mul_comm])
    rw [← integral_sub (by bm [iK.b.comp, bL.comp]) (by bm [iK.b.comp, bM.comp]), mul_assoc]
    --> ⊢ |∫ (a : Space), K (x - a) * ∫ (u : Space), K (x - u) * L (u - a) ∂mb n - K (x - a) * M (x - a) ∂mb n| ≤ (∫ (d : Space), |K d|) * (C * …)
    refine le_trans ?_ (mul_le_mul_of_nonneg_right (conv_le aK.i (fun _ _ => abs_nonneg _) n x) (by positivity))
    --> ⊢ … ≤ (∫ (y : Space), |K (x - y)| ∂mb n) * …
    rw [← integral_mul_const]
    --> ⊢ … ≤ ∫ (a : Space), |K (x - a)| * … ∂mb n
    exact norm_integral_le_of_norm_le (G := ℝ) (by bm [iK.b.comp]) (ae_of_all _ fun y => by grw [← mul_sub, norm_eq_abs, abs_mul, k])
  refine ⟨h, _, (congrArg _ (by ring)).mp ((((Asy.vol.smul (2 * (z' - z))).add (a1.smul ((z ^ 2 - z' ^ 2) / 2))).add
    (a2.smul ((z' ^ 3 - z ^ 3) / 3))).add ae), fun n => ?_⟩
  --> n : ℕ
  --> ⊢ Xi (mo n) (ker (same L)) (ker fun x x_1 => 0) z' ≤ rexp (2 * (z' - z) * vol n + (z ^ 2 - z' ^ 2) / 2 * T1 n + (z' ^ 3 - z ^ 3) / 3 * T2 n + e n)
  have := flow (μ := mo n) (L := fun _ => ker (same L)) (w := fun _ _ _ => 0) (w' := fun _ _ _ => 0) (L' := fun _ _ => 0)
    (z := fun t => t) (z' := fun _ => 1) (B := 0) (c := fun t => 2 * vol n * t - T1 n / 2 * t ^ 2 + T2 n / 3 * t ^ 3)
    (c' := fun t => 2 * vol n - t * (T1 n + -t * T2 n)) hz' (fun _ _ => h) (fun _ _ _ => hasDerivAt_const _ _)
    (fun _ _ => rfl) (BM.const 0) (fun _ _ _ _ => hasDerivAt_const _ _) (fun _ _ => BM.const 0) (by simp)
    hasDerivAt_id' continuous_const (fun t => ((((hasDerivAt_id' t).const_mul _).fun_sub ((hasDerivAt_pow 2 t).const_mul _)).fun_add
      ((hasDerivAt_pow 3 t).const_mul _)).congr_deriv (by push_cast; ring)) fun t ht v e => by
      --> ae : Asy e✝ p;  he : ∀ (n : ℕ), Xi (mo n) (ker (same L)) (ker fun x x_1 => 0) z ≤ rexp (e✝ n);  t : ℝ
      --> ht : t ∈ Icc z z';  v : ℝ
      --> e : EX (mo n) (ker (same L)) (fun x x_1 => 0) t (fun x X => 1 * ∫ (x_1 : Om), pap (ker (same L)) (fun x x_2 => 0) X x_1 ∂mo n + -t ^ 2 / 2 * ∫ (x_1 : Om), ∫ (y : Om), two (ker (same L)) (fun x x_2 => 0) X x_1 y (rexp (-0) * 0) (2 * rexp (-0) * 0) ∂mo n ∂mo n) v
      --> ⊢ v ≤ (2 * vol n - t * (T1 n + -t * T2 n)) * Xi (mo n) (ker (same L)) (fun x x_1 => 0) t
      refine (h.thomson (hz.trans ht.1) bK (e.congr (by simp [two]))).trans (le_of_eq ?_)
      --> ⊢ ((mo n).real univ - t * ∫ (x : Om), ∫ (y : Om), ker (same K) x y * (2 * ker (same L) x y - ker (same K) x y - t * ∫ (u : Om), ker (same K) x u * ker (same L) u y ∂mo n) ∂mo n ∂mo n) * … = (2 * vol n - t * (T1 n + -t * T2 n)) * Xi (mo n) (ker (same L)) (fun x x_1 => 0) t
      rw [mo_vol]; congr 3; simp only [T1, T2, ← integral_const_mul (-t)]
      --> ⊢ … = ∫ (x : Om), ∫ (y : Om), ker (same K) x y * (2 * ker (same L) x y - ker (same K) x y) ∂mo n ∂mo n + ∫ (a : Om), ∫ (a_1 : Om), -t * (ker (same K) a a_1 * ∫ (u : Om), ker (same K) a u * ker (same L) u a_1 ∂mo n) ∂mo n ∂mo n
      rw [← ii_add]
      --> ⊢ … = ∫ (x : Om), ∫ (y : Om), … + -t * (ker (same K) x y * ∫ (u : Om), ker (same K) x u * ker (same L) u y ∂mo n) ∂mo n ∂mo n
      · congr with x; congr with y; /-> x y : Om  ⊢ ker (same K) x y * (2 * ker (same L) x y - ker (same K) x y - t * ∫ (u : Om), ker (same K) x u * ker (same L) u y ∂mo n) = ker (same K) x y * (2 * ker (same L) x y - ker (same K) x y) + -t * (ker (same K) x y * ∫ (u : Om), ker (same K) x u * ker (same L) u y ∂mo n) -/ ring
      --> ⊢ BM fun p => ker (same K) p.1 p.2 * (2 * ker (same L) p.1 p.2 - ker (same K) p.1 p.2)
      bm [bK.comp, h.bL.comp]
  --> this : Xi (mo n) (ker (same L)) (fun x x_1 => 0) z' ≤ rexp (2 * vol n * z' - T1 n / 2 * z' ^ 2 + T2 n / 3 * z' ^ 3 - (2 * vol n * z - T1 n / 2 * z ^ 2 + T2 n / 3 * z ^ 3)) * Xi (mo n) (ker (same L)) (fun x x_1 => 0) z
  refine this.trans ((mul_le_mul_of_nonneg_left (he n) (exp_pos _).le).trans (le_of_eq ?_))
  --> ⊢ rexp (2 * vol n * z' - T1 n / 2 * z' ^ 2 + T2 n / 3 * z' ^ 3 - (2 * vol n * z - T1 n / 2 * z ^ 2 + T2 n / 3 * z ^ 3)) * rexp (e n) = …
  rw [← exp_add]; congr 1; /-> ⊢ … - … + e n = … + e n -/ ring

def lerp (a b t : ℝ) : ℝ := a + t * (b - a)
lemma lerp_deriv (a b t : ℝ) : HasDerivAt (lerp a b) (b - a) t := (hasDerivAt_mul_const _).const_add a
lemma le_lerp {a b c t : ℝ} (ht : t ∈ Icc 0 1) (ha : c ≤ a) (hb : c ≤ b) : c ≤ lerp a b t := by
  unfold lerp; /-> ⊢ c ≤ a + t * (b - a) -/ nlinarith [ht.1, ht.2]
lemma lerp_le {a b c t : ℝ} (ht : t ∈ Icc 0 1) (ha : a ≤ c) (hb : b ≤ c) : lerp a b t ≤ c := by
  unfold lerp; /-> ⊢ a + t * (b - a) ≤ c -/ nlinarith [ht.1, ht.2]
lemma KOK.mid (h : KOK L ν) (h' : KOK L' ν') {t : ℝ} (ht : t ∈ Icc 0 1) :
    KOK (fun d => lerp (L d) (L' d) t) (lerp ν ν' t) := by
  refine ⟨?_, by unfold lerp; bm [h.b, h'.b], (lt_min h.ν0 h'.ν0).trans_le (le_lerp ht (by simp) (by simp)), ?_⟩
  --> ⊢ PD fun x y => lerp (L (x - y)) (L' (x - y)) t
  · convert (h.pd.smul (sub_nonneg.2 ht.2)).add (h'.pd.smul ht.1) using 3; unfold lerp; /-> x✝¹ x✝ : Space  ⊢ L (x✝¹ - x✝) + t * (L' (x✝¹ - x✝) - L (x✝¹ - x✝)) = (1 - t) * L (x✝¹ - x✝) + t * L' (x✝¹ - x✝) -/ ring
  --> ⊢ lerp (L 0) (L' 0) t = 1 - lerp ν ν' t
  · simp only [lerp, h.dg, h'.dg]; /-> ⊢ 1 - ν + t * (1 - ν' - (1 - ν)) = 1 - (ν + t * (ν' - ν)) -/ ring

/-- What one step of the path must satisfy at one distance. The pair factor is `g * exp (-γ)`. -/
def StepOK (γ γ' g g' A C L L' ν ν' c κ ψ : ℝ) : Prop := ∀ t ∈ Icc 0 1, lerp g g' t ≤ exp (lerp γ γ' t) * exp (-ψ) ∧
  Cond ((lerp g g' t * (γ' - γ - A) + (g - g')) / exp (lerp γ γ' t) - C)
    (2 * lerp g g' t * (L' - L) / exp (lerp γ γ' t) - C * lerp L L' t) (lerp L L' t) (lerp ν ν' t) c κ

def EB (f : Space → ℝ) : Prop := BM f ∧ ∀ d, f (-d) = f d

set_option maxHeartbeats 1000000 in
theorem Good.step {ζ ζ' m ε σ D ka kb : ℝ} (G : Good L ν w (exp ζ) p) (sf : Soft ka kb) (h : KOK L ν) (h' : KOK L' ν')
    {γ γ' P Q PP PQ QQ : Space → ℝ} {g g' c κ ψ : Bool → Space → ℝ} (eγ : EB γ) (eγ' : EB γ') (eg : ∀ s, EB (g s))
    (eg' : ∀ s, EB (g' s)) (ε0 : 0 < ε) (hg : ∀ s d, ε ≤ g s d) (hg' : ∀ s d, ε ≤ g' s d)
    (hw : ∀ s d, w s d ≤ γ d - log (g s d)) (iP : IB P) (iQ : IB Q) (bPP : BM PP) (bPQ : BM PQ) (bQQ : BM QQ)
    (hPP : ∀ x y, ∫ z, P (x - z) * P (y - z) = PP (x - y)) (hPQ : ∀ x y, ∫ z, P (x - z) * Q (y - z) = PQ (x - y))
    (hQQ : ∀ x y, ∫ z, Q (x - z) * Q (y - z) = QQ (x - y)) (ic : ∀ s, IB (c s)) (iκ : ∀ s, IB (κ s))
    (eκ : ∀ s d, κ s (-d) = κ s d)
    (hs : ∀ s d, StepOK (γ d) (γ' d) (g s d) (g' s d) (PP d + 2 * PQ d - 2 * kb * σ * ψ s d) (QQ d)
      (same L s d) (same L' s d) ν ν' (c s d) (κ s d) (ψ s d))
    (iψ : ∀ s, IB (ψ s)) (ψ0 : ∀ s d, 0 ≤ ψ s d) (σ0 : 0 ≤ σ) (hσ : σ = 0 ∨ D + σ ≤ 0 ∧ ∀ s d, c s d = 2 * κ s d)
    (hD : D = ζ' - ζ + PP 0 / 2 - m * ((∫ d, P d) + ∫ d, Q d) + ka * exp (max ζ ζ') * σ * ((∫ d, ψ true d) + ∫ d, ψ false d))
    (hζ : ∀ z ∈ ({exp ζ, exp ζ'} : Set ℝ), D ≤ z * ((∫ d, κ true d) + ∫ d, κ false d)) :
    Good L' ν' (fun s d => γ' d - log (g' s d)) (exp ζ') (p + (m ^ 2 / 2 + exp (max ζ ζ') ^ 2 *
      (2 * ((∫ d, κ true d) + ∫ d, κ false d) - ((∫ d, c true d) + ∫ d, c false d)))) := by
  obtain ⟨ok0, e, ae, he⟩ := G
  --> ok0 : OK (ker (same L)) (ker w) ν;  e : ℕ → ℝ;  ae : Asy e p
  --> he : ∀ (n : ℕ), Xi (mo n) (ker (same L)) (ker w) (rexp ζ) ≤ rexp (e n)
  have bγ := eγ.1; have bγ' := eγ'.1; have bg (s) : BM (g s) := (eg s).1; have bg' (s) : BM (g' s) := (eg' s).1
  --> bγ : BM γ;  bγ' : BM γ'
  have gε {t} (ht : t ∈ Icc 0 1) (s d) := le_lerp ht (hg s d) (hg' s d)
  --> gε : ∀ {t : ℝ}, t ∈ Icc 0 1 → ∀ (s : Bool) (d : Space), ε ≤ lerp (g s d) (g' s d) t
  have bl (t s) : BM fun d => lerp (g s d) (g' s d) t := by unfold lerp; /-> ⊢ BM fun d => g s d + t * (g' s d - g s d) -/ bm [bg, bg']
  let W (t : ℝ) (s d) := lerp (γ d) (γ' d) t - log (lerp (g s d) (g' s d) t)
  let W' (t : ℝ) (s d) := γ' d - γ d - (g' s d - g s d) / lerp (g s d) (g' s d) t
  have ψW (t) (ht : t ∈ Icc 0 1) (s d) : ψ s d ≤ W t s d := by
    have := (hs s d t ht).1
    --> this : lerp (g s d) (g' s d) t ≤ rexp (lerp (γ d) (γ' d) t) * rexp (-ψ s d)
    rw [← exp_add, ← log_le_iff_le_exp (ε0.trans_le (gε ht s d))] at this; simp only [W]; /-> this : log (lerp (g s d) (g' s d) t) ≤ lerp (γ d) (γ' d) t + -ψ s d  ⊢ ψ s d ≤ lerp (γ d) (γ' d) t - log (lerp (g s d) (g' s d) t) -/ linarith
  have ok (t) (ht : t ∈ Icc 0 1) := (h.mid h' ht).ok (w := W t)
    (fun s => .sub (by unfold lerp; bm []) ((bl t s).log ε0 (gε ht s)))
    (fun s d => by simp only [W, eγ.2, eγ'.2, (eg s).2, (eg' s).2])
    fun s d => (ψ0 s d).trans (ψW t ht s d)
  --> ok : ∀ t ∈ Icc 0 1, OK (ker (same fun d => lerp (L d) (L' d) t)) (ker (W t)) (lerp ν ν' t)
  have eL (t x y) : ker (same fun d => lerp (L d) (L' d) t) x y = lerp (ker (same L) x y) (ker (same L') x y) t := by
    unfold ker same; /-> ⊢ (if (x.2 == y.2) = true then (fun d => lerp (L d) (L' d) t) (x.1 - y.1) else 0) = lerp (if (x.2 == y.2) = true then L (x.1 - y.1) else 0) (if (x.2 == y.2) = true then L' (x.1 - y.1) else 0) t -/ split_ifs <;> simp [lerp]
  have bL' : BK fun x y => ker (same L') x y - ker (same L) x y := BM.sub (ker_bk (same_bm h'.b)) (ker_bk (same_bm h.b))
  have bW' (t) (ht : t ∈ Icc 0 1) : BK (ker (W' t)) :=
    ker_bk fun s => (bγ'.sub bγ).sub (((bg' s).sub (bg s)).mul ((bl t s).inv ε0 (gε ht s)))
  obtain ⟨B, hB⟩ := (ker_bk (f := fun s d => |γ' d - γ d| + |g' s d - g s d| / ε) (by bm [bg, bg'])).b
  --> B : ℝ;  hB : ∀ (x : Om × Om), |ker (fun s d => |γ' d - γ d| + |g' s d - g s d| / ε) x.1 x.2| ≤ B
  have n1 := (iP.add iQ).near; have n2 := ((iκ true).add (iκ false)).near
  --> n1 : Near (fun n x => ∫ (y : Space), P (x - y) + Q (x - y) ∂mb n) (∫ (d : Space), P d + Q d)
  --> n2 : Near (fun n x => ∫ (y : Space), κ true (x - y) + κ false (x - y) ∂mb n) (∫ (d : Space), κ true d + κ false d)
  have a3 := asy_ker fun s => ((iκ s).smul 2).sub (ic s)
  --> a3 : Asy (fun n => ∫ (x : Om), ∫ (y : Om), ker (fun s d => 2 * κ s d - c s d) x y ∂mo n ∂mo n) (2 * ((∫ (d : Space), 2 * κ true d - c true d) + ∫ (d : Space), 2 * κ false d - c false d))
  rw [integral_add iP.i iQ.i] at n1; rw [integral_add (iκ _).i (iκ _).i] at n2
  --> n1 : Near (fun n x => ∫ (y : Space), P (x - y) + Q (x - y) ∂mb n) ((∫ (a : Space), P a) + ∫ (a : Space), Q a)
  --> n2 : Near … ((∫ (a : Space), κ true a) + ∫ (a : Space), κ false a)
  simp only [integral_sub ((iκ _).smul 2).i (ic _).i, integral_const_mul] at a3
  --> a3 : Asy … (2 * (((2 * ∫ (a : Space), κ true a) - ∫ (a : Space), c true a) + ((2 * ∫ (a : Space), κ false a) - ∫ (a : Space), c false a)))
  set Z := exp (max ζ ζ')
  --> ⊢ Good L' ν' (fun s d => γ' d - log (g' s d)) (rexp ζ') (p + (m ^ 2 / 2 + Z ^ 2 * …))
  obtain ⟨E, hE, aE⟩ : ∃ E, E = _ ∧ Asy E _ := ⟨_, rfl, ((Asy.vol.smul (m ^ 2 / 2)).add (a3.smul (Z ^ 2 / 2))).add
    (((n1.2.smul (Z * |m|)).add (n2.2.smul (Z ^ 2))).smul 2)⟩
  --> E : ℕ → ℝ
  --> aE : Asy E (m ^ 2 / 2 * 1 + Z ^ 2 / 2 * (2 * (((2 * ∫ (a : Space), κ true a) - ∫ (a : Space), c true a) + ((2 * ∫ (a : Space), κ false a) - ∫ (a : Space), c false a))) + 2 * (Z * |m| * 0 + Z ^ 2 * 0))
  refine ⟨by simpa [lerp, W] using ok 1 (by simp), _, (congrArg _ (by ring)).mp (aE.add ae), fun n => ?_⟩
  --> n : ℕ  ⊢ Xi (mo n) (ker (same L')) (ker fun s d => γ' d - log (g' s d)) (rexp ζ') ≤ rexp (E n + e n)
  clear aE a3
  generalize (∫ d, P d) + ∫ d, Q d = M at *
  --> M : ℝ;  n1 : Near (fun n x => ∫ (y : Space), P (x - y) + Q (x - y) ∂mb n) M
  --> hD : D = ζ' - ζ + PP 0 / 2 - m * M + ka * Z * σ * ((∫ (d : Space), ψ true d) + ∫ (d : Space), ψ false d)
  --> hE : E = fun n => m ^ 2 / 2 * vol n + Z ^ 2 / 2 * ∫ (x : Om), ∫ (y : Om), ker (fun s d => 2 * κ s d - c s d) x y ∂mo n ∂mo n + 2 * (Z * |m| * ∫ (x : Space), |(fun n x => ∫ (y : Space), P (x - y) + Q (x - y) ∂mb n) n x - M| ∂mb n + Z ^ 2 * ∫ (x : Space), |(fun n x => ∫ (y : Space), κ true (x - y) + κ false (x - y) ∂mb n) n x - ((∫ (a : Space), κ true a) + ∫ (a : Space), κ false a)| ∂mb n)
  generalize (∫ d, κ true d) + ∫ d, κ false d = S at *
  --> S : ℝ;  hζ : ∀ z ∈ {rexp ζ, rexp ζ'}, D ≤ z * S
  --> n2 : Near (fun n x => ∫ (y : Space), κ true (x - y) + κ false (x - y) ∂mb n) S
  --> hE : E = fun n => … + 2 * (… + Z ^ 2 * ∫ (x : Space), |… - S| ∂mb n)
  have := flow (μ := mo n) (w' := fun t => ker (W' t)) (c := fun t => t * E n) (B := B) zero_le_one ok
    (fun t x y => by simp only [eL]; exact lerp_deriv _ _ _) (fun x y => by rw [(pd_same h.pd).symm, (pd_same h'.pd).symm]) bL'
    (fun t ht x y => (lerp_deriv _ _ _).fun_sub ((lerp_deriv _ _ _).log (ε0.trans_le (gε ht _ _)).ne')) bW'
    (fun t ht x y => le_trans (by
      --> t : ℝ;  ht : t ∈ Icc 0 1;  x y : Om
      --> ⊢ |ker (W' t) x y| ≤ ker (fun s d => |γ' d - γ d| + |g' s d - g s d| / ε) (x, y).1 (x, y).2
      simp only [ker, W']; grw [abs_sub (γ' _ - _), abs_div]; gcongr; /-> ⊢ ε ≤ |lerp (g (x.2 == y.2) (x.1 - y.1)) (g' (x.2 == y.2) (x.1 - y.1)) t| -/ exact (gε ht _ _).trans (le_abs_self _))
      ((le_abs_self _).trans (hB (x, y))))
    (fun t => (lerp_deriv ζ ζ' t).exp) (by unfold lerp; fun_prop) (fun t => hasDerivAt_mul_const (E n)) fun t ht v e => ?_
  --> this : Xi (mo n) (ker (same fun d => lerp (L d) (L' d) 1)) (ker (W 1)) (rexp (lerp ζ ζ' 1)) ≤ rexp (1 * E n - 0 * E n) * Xi (mo n) (ker (same fun d => lerp (L d) (L' d) 0)) (ker (W 0)) (rexp (lerp ζ ζ' 0))
  · have o := ok 0 (by simp)
    --> o : OK (ker (same fun d => lerp (L d) (L' d) 0)) (ker (W 0)) (lerp ν ν' 0)
    simp only [lerp, W, zero_mul, add_zero, one_mul, add_sub_cancel, sub_zero] at this o
    --> this : Xi (mo n) (ker (same fun d => L' d)) (ker fun s d => γ' d - log (g' s d)) (rexp ζ') ≤ rexp (E n) * Xi (mo n) (ker (same fun d => L d)) (ker fun s d => γ d - log (g s d)) (rexp ζ)
    --> o : OK (ker (same fun d => L d)) (ker fun s d => γ d - log (g s d)) ν
    rw [exp_add]
    --> ⊢ Xi (mo n) (ker (same L')) (ker fun s d => γ' d - log (g' s d)) (rexp ζ') ≤ rexp (E n) * rexp (e n)
    exact this.trans (mul_le_mul_of_nonneg_left ((ok0.anti o (exp_pos _).le fun _ _ => hw _ _).trans (he n)) (exp_pos _).le)
  --> ae : Asy e✝ p;  he : ∀ (n : ℕ), Xi (mo n) (ker (same L)) (ker w) (rexp ζ) ≤ rexp (e✝ n);  t : ℝ
  --> ht : t ∈ Icc 0 1;  v : ℝ
  --> ⊢ v ≤ E n * Xi (mo n) (ker (same fun d => lerp (L d) (L' d) t)) (ker (W t)) (rexp (lerp ζ ζ' t))
  have o := ok t ht
  --> o : OK (ker (same fun d => lerp (L d) (L' d) t)) (ker (W t)) (lerp ν ν' t)
  have z0 := exp_pos (lerp ζ ζ' t)
  --> z0 : 0 < rexp (lerp ζ ζ' t)
  have zZ : exp (lerp ζ ζ' t) ≤ Z := exp_le_exp.2 (lerp_le ht (by simp) (by simp))
  have hz : D ≤ exp (lerp ζ ζ' t) * S := by
    rcases le_total 0 S with s | s
    --> s : 0 ≤ S
    · exact (hζ (exp (min ζ ζ')) (by simp [le_total])).trans
        (mul_le_mul_of_nonneg_right (exp_le_exp.2 (le_lerp ht (by simp) (by simp))) s)
    --> s : S ≤ 0
    · exact (hζ Z (by simp [Z, le_total])).trans (mul_le_mul_of_nonpos_right zZ s)
  generalize exp (lerp ζ ζ' t) = z at *
  --> z : ℝ
  --> e : EX (mo n) (ker (same fun d => lerp (L d) (L' d) t)) (ker (W t)) z (fun x X => z * (ζ' - ζ) * ∫ (x_1 : Om), pap (ker (same fun d => lerp (L d) (L' d) t)) (ker (W t)) X x_1 ∂mo n + -z ^ 2 / 2 * ∫ (x_1 : Om), ∫ (y : Om), two (ker (same fun d => lerp (L d) (L' d) t)) (ker (W t)) X x_1 y (rexp (-ker (W t) x_1 y) * ker (W' t) x_1 y) (2 * rexp (-ker (W t) x_1 y) * (ker (same L') x_1 y - ker (same L) x_1 y)) ∂mo n ∂mo n) v
  --> z0 : 0 < z;  zZ : z ≤ Z;  hz : D ≤ z * S
  --> ⊢ v ≤ E n * Xi (mo n) (ker (same fun d => lerp (L d) (L' d) t)) (ker (W t)) z
  have Z0 := z0.trans_le zZ
  --> Z0 : 0 < Z
  have b1 := n1.1 n; have b2 := n2.1 n
  --> b1 : BM ((fun n x => ∫ (y : Space), P (x - y) + Q (x - y) ∂mb n) n)
  --> b2 : BM ((fun n x => ∫ (y : Space), κ true (x - y) + κ false (x - y) ∂mb n) n)
  let R (x : Space) := Z * |m| * |∫ y, P (x - y) + Q (x - y) ∂mb n - M| + Z ^ 2 * |∫ y, κ true (x - y) + κ false (x - y) ∂mb n - S|
  obtain ⟨l, hl, hu⟩ : ∃ l : ℝ, (∀ x y, l = 0 ∨ l = 1 ∧ ker c x y = 2 * ker κ x y) ∧
      ∀ u ∈ Icc 0 1, |1 - l + l * u| ≤ 1 ∧ D + σ * (1 - u) ≤ (1 - l + l * u) * (z * S) := by
    rcases hσ with k | k
    --> k : σ = 0
    · exact ⟨0, by simp, fun u _ => by simpa [k]⟩
    --> k : D + σ ≤ 0 ∧ ∀ (s : Bool) (d : Space), c s d = 2 * κ s d
    · exact ⟨1, fun _ _ => .inr ⟨rfl, k.2 _ _⟩, fun u hu => ⟨by simpa [abs_of_nonneg hu.1] using hu.2, by nlinarith [hu.1, hu.2, k.1]⟩⟩
  refine (o.percus z0.le (fun x => iP.vec x.1) (fun x => iQ.vec x.1) (m • boxv n) (c := ker c) (κ := ker κ) (E := fun x => R x.1)
    (S := (∫ d, ψ true d) + ∫ d, ψ false d) sf σ0 hl (ker_bk fun s => (iψ s).b) (fun _ _ => ⟨ψ0 _ _, ψW t ht _ _⟩) (fun x => by
      --> x : Om  ⊢ ∫ (y : Om), ker ψ x y ∂mo n ≤ (∫ (d : Space), ψ true d) + ∫ (d : Space), ψ false d
      rw [int_ker fun s => (iψ s).b, ← integral_add (iψ _).i (iψ _).i]
      --> ⊢ ∫ (y : Space), ψ true (x.1 - y) + ψ false (x.1 - y) ∂mb n ≤ ∫ (a : Space), ψ true a + ψ false a
      exact conv_le ((iψ _).add (iψ _)).i (fun _ _ => add_nonneg (ψ0 _ _) (ψ0 _ _)) _ _)
    (by simp only [IB.inner, hPP, BK]; bm [bPP.comp]) (by simp only [IB.inner, hPQ, BK]; /-> ⊢ BM fun p => PQ (p.1.1 - p.2.1) -/ bm [bPQ.comp])
    (by simp only [IB.inner, hQQ, BK]; bm [bQQ.comp]) (by simp only [real_inner_smul_left, IB.inner_box]; /-> ⊢ BM fun x => m * ∫ (z : Space), P (x.1 - z) ∂mb n -/ bm [iP.b.comp])
    (by simp only [real_inner_smul_left, IB.inner_box]; bm [iQ.b.comp]) (by exact BM.mul (BM.neg o.bw).exp (bW' t ht))
    (by exact BM.mul ((BM.const 2).mul (BM.neg o.bw).exp) bL') (ker_bk fun s => (ic s).b) (ker_bk fun s => (iκ s).b) (ker_symm eκ)
    (BM.comp (f := R) (by simp only [R]; bm []) measurable_fst) (fun x => by positivity) (fun x y => ?_) (fun x u u1 => ?_) e).trans
    (mul_le_mul_of_nonneg_right ?_ (le_trans (by simp [wt, jas, en]) (o.term_le z0.le 0)))
  --> x y : Om
  --> ⊢ Cond (rexp (-ker (W t) x y) * ker (W' t) x y - rexp (-ker (W t) x y) * (⟪iP.vec x.1, iP.vec y.1⟫ + 2 * ⟪iP.vec x.1, iQ.vec y.1⟫ - 2 * kb * σ * ker ψ x y) - ⟪iQ.vec x.1, iQ.vec y.1⟫) (2 * rexp (-ker (W t) x y) * (ker (same L') x y - ker (same L) x y) - ⟪iQ.vec x.1, iQ.vec y.1⟫ * ker (same fun d => lerp (L d) (L' d) t) x y) (ker (same fun d => lerp (L d) (L' d) t) x y) (lerp ν ν' t) (ker c x y) (ker κ x y)
  · have g0 := ε0.trans_le (gε ht (x.2 == y.2) (x.1 - y.1))
    --> g0 : 0 < lerp (g (x.2 == y.2) (x.1 - y.1)) (g' (x.2 == y.2) (x.1 - y.1)) t
    rw [eL]; simp only [IB.inner, hPP, hPQ, hQQ, ker, W, W', neg_sub, exp_sub, exp_log g0]
    convert (hs (x.2 == y.2) (x.1 - y.1) t ht).2 using 2 <;> field_simp; ring
  --> x : Om;  u : ℝ;  u1 : u ∈ Icc 0 1
  --> ⊢ z * (ζ' - ζ) + z * (⟪iP.vec x.1, iP.vec x.1⟫ / 2 - (⟪m • boxv n, iP.vec x.1⟫ + ⟪m • boxv n, iQ.vec x.1⟫) + ka * z * σ * ((∫ (d : Space), ψ true d) + ∫ (d : Space), ψ false d) + σ * (1 - u)) - z ^ 2 * ((1 - l + l * u) * ∫ (y : Om), ker κ x y ∂mo n) ≤ R x.1
  · simp only [IB.inner, hPP, sub_self, real_inner_smul_left, IB.inner_box, int_ker fun s => (iκ s).b, R]
    --> ⊢ z * (ζ' - ζ) + z * (PP 0 / 2 - (m * ∫ (z : Space), P (x.1 - z) ∂mb n + m * ∫ (z : Space), Q (x.1 - z) ∂mb n) + … + σ * (1 - u)) - z ^ 2 * ((1 - l + l * u) * ∫ (y : Space), κ true (x.1 - y) + κ false (x.1 - y) ∂mb n) ≤ Z * |m| * |∫ (y : Space), P (x.1 - y) + Q (x.1 - y) ∂mb n - M| + Z ^ 2 * |∫ (y : Space), κ true (x.1 - y) + κ false (x.1 - y) ∂mb n - S|
    rw [← mul_add m, ← integral_add (iP.shift _).b.int (iQ.shift _).b.int]
    --> ⊢ z * (ζ' - ζ) + z * (PP 0 / 2 - m * ∫ (a : Space), P (x.1 - a) + Q (x.1 - a) ∂mb n + … + σ * (1 - u)) - … ≤ …
    generalize ∫ y, P (x.1 - y) + Q (x.1 - y) ∂mb n = M'
    --> M' : ℝ  ⊢ z * (ζ' - ζ) + z * (PP 0 / 2 - m * M' + … + σ * (1 - u)) - … ≤ Z * |m| * |M' - M| + …
    generalize ∫ y, κ true (x.1 - y) + κ false (x.1 - y) ∂mb n = S'
    --> S' : ℝ  ⊢ … - z ^ 2 * ((1 - l + l * u) * S') ≤ Z * |m| * |M' - M| + Z ^ 2 * |S' - S|
    have k : -((1 - l + l * u) * (S' - S)) ≤ |S' - S| := by grw [neg_le_abs, abs_mul, (hu u u1).1, one_mul]
    have ka0 := sf.1
    --> ka0 : 0 ≤ ka
    have S0 : 0 ≤ (∫ d, ψ true d) + ∫ d, ψ false d := add_nonneg (integral_nonneg (ψ0 true)) (integral_nonneg (ψ0 false))
    rw [mul_assoc Z, ← abs_mul]; grw [← zZ, ← k, ← neg_le_abs]
    --> ⊢ … ≤ z * -(m * (M' - M)) + z ^ 2 * -((1 - l + l * u) * (S' - S))
    linear_combination z * (hu u u1).2 - z * hD + ka * z * σ * mul_le_mul_of_nonneg_left zZ S0
  --> ⊢ ⟪m • boxv n, m • boxv n⟫ / 2 + z ^ 2 / 2 * ∫ (x : Om), ∫ (y : Om), 2 * ker κ x y - ker c x y ∂mo n ∂mo n + ∫ (x : Om), R x.1 ∂mo n ≤ E n
  · rw [int_fst R]; simp only [hE, R, real_inner_smul_left, real_inner_smul_right, box_box]
    rw [integral_add (by bm []) (by bm []), integral_const_mul, integral_const_mul]
    refine add_le_add (add_le_add (le_of_eq (by ring)) (mul_le_mul_of_nonneg_right (by gcongr) ?_)) le_rfl
    --> ⊢ 0 ≤ ∫ (x : Om), ∫ (y : Om), 2 * ker κ x y - ker c x y ∂mo n ∂mo n
    exact integral_nonneg fun x => integral_nonneg fun y => sub_nonneg.2 (hs _ _ t ht).2.2.1

lemma det_shift {N : ℕ} {A : Matrix (Fin N) (Fin N) ℝ} (h : A.PosSemidef) (hν : 0 ≤ ν) :
    A.det ≤ (A + Matrix.diagonal fun _ => ν).det := by
  have e (c : ℝ) : (A + Matrix.diagonal fun _ => c).det = ∏ i, (h.1.eigenvalues i + c) := by
    apply mul_left_cancel₀ (pow_ne_zero (Fintype.card (Fin N)) (show (-1 : ℝ) ≠ 0 by simp))
    --> ⊢ (-1) ^ Fintype.card (Fin N) * … = (-1) ^ Fintype.card (Fin N) * ∏ i, (⋯.eigenvalues i + c)
    rw [← Matrix.det_neg, ← Finset.card_univ, ← Finset.prod_neg]
    --> ⊢ (-(A + Matrix.diagonal fun x => c)).det = ∏ x, -(⋯.eigenvalues x + c)
    have := A.eval_charpoly (-c)
    --> this : Polynomial.eval (-c) A.charpoly = ((Matrix.scalar (Fin N)) (-c) - A).det
    simpa [h.1.charpoly_eq, Polynomial.eval_prod, sub_eq_add_neg] using this.symm
  --> e : ∀ (c : ℝ), (A + Matrix.diagonal fun x => c).det = ∏ i, (⋯.eigenvalues i + c)
  rw [e, h.1.det_eq_prod_eigenvalues]
  --> ⊢ ∏ i, ↑(⋯.eigenvalues i) ≤ ∏ i, (⋯.eigenvalues i + ν)
  exact Finset.prod_le_prod (fun i _ => h.eigenvalues_nonneg i) fun i _ => by simpa

lemma det_le_one {N : ℕ} {A : Matrix (Fin N) (Fin N) ℝ} (h : A.PosSemidef) (d : ∀ i, A i i = 1) : A.det ≤ 1 := by
  rw [h.1.det_eq_prod_eigenvalues]
  --> ⊢ ∏ i, ↑(⋯.eigenvalues i) ≤ 1
  refine (Finset.prod_le_prod (g := fun i => exp (h.1.eigenvalues i - 1)) (fun i _ => h.eigenvalues_nonneg i) fun i _ => by
    --> i : Fin N;  x✝ : i ∈ Finset.univ  ⊢ ⋯.eigenvalues i ≤ rexp (⋯.eigenvalues i - 1)
    simpa using add_one_le_exp (h.1.eigenvalues i - 1)).trans ?_
  --> ⊢ ∏ i, rexp (⋯.eigenvalues i - 1) ≤ 1
  simpa [← exp_sum, Matrix.trace, d] using h.1.trace_eq_sum_eigenvalues.ge

lemma OK.spins {K u : Om → Om → ℝ} (h : OK K u ν) {N : ℕ} (n : ℕ) (σ : Fin N → Bool) :
    N.factorial * ∫ x, wt K u (fun i => (x i, σ i)) ∂pw (mb n) N ≤ (stab σ).card * ∫ X, wt K u X ∂pw (mo n) N := by
  let F (σ : Fin N → Bool) := ∫ x, wt K u (fun i => (x i, σ i)) ∂pw (mb n) N
  have e1 : ∫ X, wt K u X ∂pw (mo n) N = ∑ σ, F σ := by
    refine ((measurePreserving_arrowProdEquivProdArrow Space Bool (Fin N) (fun _ => mb n) fun _ => .count).symm.integral_comp' _).symm.trans ?_
    --> ⊢ ∫ (x : (Fin N → Space) × (Fin N → Bool)), wt K u ((MeasurableEquiv.arrowProdEquivProdArrow Space Bool (Fin N)).symm x) ∂(Measure.pi fun i => mb n).prod (Measure.pi fun i => Measure.count) = ∑ σ, F σ
    rw [integral_prod_symm _ (h.bwt (MeasurableEquiv.measurable _)).int, integral_fintype .of_finite]
    --> ⊢ (∑ x, (Measure.pi fun i => Measure.count).real {x} • ∫ (x_1 : Fin N → Space), wt K u (… (x_1, x)) ∂Measure.pi fun i => mb n) = ∑ σ, F σ
    simp [Measure.real]; /-> ⊢ (∑ x, …) = ∑ σ, F σ -/ rfl
  have e2 (g : Equiv.Perm (Fin N)) : F (σ ∘ g) = F σ := by
    simp only [F]; rw [← int_perm _ _ g]; congr with x; /-> x : Fin N → Space  ⊢ (wt K u fun i => ((x ∘ ⇑g) i, (σ ∘ ⇑g) i)) = wt K u fun i => (x i, σ i) -/ exact wt_perm K u (fun i => (x i, σ i)) g
  have e3 := Finset.sum_fiberwise' .univ (fun g : Equiv.Perm (Fin N) => σ ∘ g) F
  --> e3 : ∑ j, ∑ i with σ ∘ ⇑i = j, F j = ∑ i, F (σ ∘ ⇑i)
  simp only [e2, Finset.sum_const, nsmul_eq_mul, Finset.card_univ, Fintype.card_perm, Fintype.card_fin] at e3
  --> e3 : ∑ x, ↑{i | σ ∘ ⇑i = x}.card * F x = ↑N.factorial * F σ
  rw [e1, Finset.mul_sum]
  --> ⊢ ↑N.factorial * ∫ (x : Fin N → Space), wt K u fun i => (x i, σ i) ∂pw (mb n) N ≤ ∑ i, ↑(stab σ).card * F i
  refine e3.ge.trans (Finset.sum_le_sum fun τ _ => mul_le_mul_of_nonneg_right (Nat.cast_le.2 ?_) (integral_nonneg fun _ => (h.wt_pos _).le))
  --> τ : Fin N → Bool;  x✝ : τ ∈ Finset.univ  ⊢ {i | σ ∘ ⇑i = τ}.card ≤ (stab σ).card
  by_cases! e : ∀ g : Equiv.Perm (Fin N), σ ∘ g ≠ τ
  --> e : ∀ (g : Equiv.Perm (Fin N)), σ ∘ ⇑g ≠ τ
  · simp [e]
  --> e : ∃ g, σ ∘ ⇑g = τ
  obtain ⟨g, rfl⟩ := e
  --> g : Equiv.Perm (Fin N);  x✝ : σ ∘ ⇑g ∈ Finset.univ  ⊢ {i | σ ∘ ⇑i = σ ∘ ⇑g}.card ≤ (stab σ).card
  refine Finset.card_le_card_of_injOn (· * g⁻¹) (fun k hk => ?_) (mul_left_injective _).injOn
  --> k : Equiv.Perm (Fin N);  hk : k ∈ ↑{i | σ ∘ ⇑i = σ ∘ ⇑g}  ⊢ (fun x => x * g⁻¹) k ∈ ↑(stab σ)
  simp [stab] at hk ⊢
  --> hk : σ ∘ ⇑k = σ ∘ ⇑g  ⊢ ∀ (i : Fin N), σ (k ((Equiv.symm g) i)) = σ i
  intro i; /-> i : Fin N -/ simpa using congrFun hk (g.symm i)

theorem Good.claim {T ζ α α' θ ρ bound : ℝ} {W : Space → ℝ} (G : Good L ν w (exp ζ) p) (hT : temperature ≤ T)
    (hL : ∀ d, L d = (1 - ν) * gs (T / 2) d) (ν2 : 0 < ρ) (hρ : ρ = if ν = 1 then 1 else 1 - ν) (cW : ContDiff ℝ (⊤ : ℕ∞) W) (h : 0 < α) (h' : 0 < α')
    (hθ : θ ∈ Icc 0 1) (sW : ∀ d, W (-d) = W d) (hW : ∀ d ≠ 0, T * W d ≤ θ * Vs α d + (1 - θ) * Vs α' d)
    (hw : ∀ s d, w s d ≤ W d)
    (hb : bound < -(T * (p * side ^ 3 - ζ + log (gi (2 * π ^ 2 / T) / ρ)) +
      (θ * (α / √π + π / (2 * α ^ 2 * side ^ 3)) + (1 - θ) * (α' / √π + π / (2 * α' ^ 2 * side ^ 3))))) : Claim bound := by
  have t0 : 0 < temperature := by unfold temperature; /-> ⊢ 0 < 0.5 -/ norm_num
  have T0 := t0.trans_le hT; have s0 := side_pos
  --> T0 : 0 < T;  s0 : 0 < side
  obtain ⟨ok, e, ae, he⟩ := G
  --> ok : OK (ker (same L)) (ker w) ν;  e : ℕ → ℝ;  ae : Asy e p
  --> he : ∀ (n : ℕ), Xi (mo n) (ker (same L)) (ker w) (rexp ζ) ≤ rexp (e n)
  obtain ⟨E, aE, hE⟩ := energy_ge (W := fun d => T * W d) (continuous_const.mul cW.continuous) h h' hθ (by simp [sW]) hW
  --> E : ℕ → ℝ
  --> aE : Asy E ((θ * (α / √π + π / (2 * α ^ 2 * side ^ 3)) + (1 - θ) * (α' / √π + π / (2 * α' ^ 2 * side ^ 3))) / side ^ 3)
  --> hE : ∀ (n up : ℕ) (ψ : (Fin (n ^ 3) → Space) → ℝ), IsGas n up ψ → (∫ (x : Fin (n ^ 3) → Space), ψ x ^ 2 * (en (fun a b => T * W (a - b)) x / 2)) - E n ≤ ∫ (x : Fin (n ^ 3) → Space), coulomb n x * ψ x ^ 2
  generalize θ * (α / √π + _) + _ = C at *
  --> C : ℝ;  hb : bound < -(T * (p * side ^ 3 - ζ + log (gi (2 * π ^ 2 / T) / ρ)) + C)
  --> aE : Asy E (C / side ^ 3)
  have g0 : 0 < gi (2 * π ^ 2 / T) := gi_pos (by positivity)
  have el := exp_log (div_pos g0 ν2)
  --> el : rexp (log (gi (2 * π ^ 2 / T) / ρ)) = gi (2 * π ^ 2 / T) / ρ
  generalize log _ = l at hb el
  --> l : ℝ;  hb : bound < -(T * (p * side ^ 3 - ζ + l) + C);  el : rexp l = gi (2 * π ^ 2 / T) / ρ
  filter_upwards [vol_pos, Tendsto.eventually_lt_const (u := (-bound - T * (l - ζ)) / side ^ 3) (by
    --> ⊢ T * p + C / side ^ 3 < (-bound - T * (l - ζ)) / side ^ 3
    rw [lt_div_iff₀ (by positivity), add_mul, div_mul_cancel₀ _ (by positivity)]; /-> ⊢ T * p * side ^ 3 + C < -bound - T * (l - ζ) -/ linarith)
    ((ae.smul T).add aE)] with n v0 hn m ψ hψ ho
  --> n : ℕ;  v0 : 0 < vol n;  hn : (T * e n + E n) / vol n < (-bound - T * (l - ζ)) / side ^ 3;  m : ℕ
  --> ψ : Fin m → (Fin (n ^ 3) → Space) → ℝ;  hψ : ∀ (a : Fin m), IsGas n (n ^ 3 / 2) (ψ a)
  --> ho : ∀ (a b : Fin m), a ≠ b → ∫ (x : Fin (n ^ 3) → Space), ψ a x * ψ b x = 0
  --> ⊢ ∑ a, rexp (-energy (coulomb n) (ψ a) / temperature) ≤ rexp (-(↑n ^ 3 * bound) / temperature)
  let u (a b : Space) := W (a - b)
  have cU : ContDiff ℝ (⊤ : ℕ∞) fun x : Fin (n ^ 3) → Space => en u x / 2 :=
    (ContDiff.sum fun i _ => .sum fun j _ => by by_cases e : i = j <;> simp only [e, u, if_true, if_false] <;> fun_prop).div_const 2
  obtain ⟨σ, k1⟩ := golden_thompson (fun a => (hψ a).1) ho (isCompact_univ_pi fun _ => cube_compact 0 (side * n))
    (fun a x hx => by_contra fun h => hx fun i _ => (hψ a).2 x h i) cU (fun g x => by simp only [en_perm]) T0
  --> σ : Fin (n ^ 3) → Bool
  --> k1 : ∑ a, rexp (-(kinetic (ψ a) / T + ∫ (x : Fin (n ^ 3) → Space), ψ a x ^ 2 * (en u x / 2))) ≤ gi (2 * π ^ 2 / T) ^ n ^ 3 / ↑(stab σ).card * ∫ (x : Fin (n ^ 3) → Space) in univ.pi fun x => cube 0 (side * ↑n), (Matrix.of fun i j => ker (same (gs (T / 2))) (x i, σ i) (x j, σ j)).det * rexp (-(en u x / 2))
  rw [← pw_mb] at k1
  --> k1 : … ≤ … * ∫ (x : Fin (n ^ 3) → Space), … ∂pw (mb n) (n ^ 3)
  have k2 : ρ ^ n ^ 3 * ∫ x, (Matrix.of fun i j => ker (same (gs (T / 2))) (x i, σ i) (x j, σ j)).det *
      exp (-(en u x / 2)) ∂pw (mb n) (n ^ 3) ≤ ∫ x, wt (ker (same L)) (ker w) (fun i => (x i, σ i)) ∂pw (mb n) (n ^ 3) := by
    have d (X : Fin (n ^ 3) → Om) : (1 - ν) ^ n ^ 3 * (Matrix.of fun i j => ker (same (gs (T / 2))) (X i) (X j)).det =
        (Matrix.of fun i j => ker (same L) (X i) (X j)).det := by
      refine Eq.trans (by simp) ((Matrix.det_smul (Matrix.of fun i j => ker (same (gs (T / 2))) (X i) (X j)) (1 - ν)).symm.trans ?_)
      --> ⊢ ((1 - ν) • Matrix.of …).det = …
      congr 1; ext i j; /-> i j : Fin (n ^ 3)  ⊢ … i j = Matrix.of (fun i j => ker (same L) (X i) (X j)) i j -/ simp [ker, same, hL]
    simp only [← integral_const_mul, ← mul_assoc]
    --> ⊢ ∫ (a : Fin (n ^ 3) → Space), ρ ^ n ^ 3 * (Matrix.of fun i j => ker (same (gs (T / 2))) (a i, σ i) (a j, σ j)).det * rexp (-(en u a / 2)) ∂pw (mb n) (n ^ 3) ≤ …
    have pg := pd_same (gs_pd (half_pos T0))
    --> pg : PD (ker (same (gs (T / 2))))
    refine integral_mono_of_nonneg (ae_of_all _ fun x => mul_nonneg (mul_nonneg (by positivity) (pg _ _).det_nonneg) (exp_pos _).le) (by bm [ok.bwt])
      (ae_of_all _ fun x => mul_le_mul ?_ ?_ (exp_pos _).le (ok.posDef _).det_pos.le)
    --> x : Fin (n ^ 3) → Space
    --> ⊢ ρ ^ n ^ 3 * (Matrix.of fun i j => ker (same (gs (T / 2))) (x i, σ i) (x j, σ j)).det ≤ (mat (ker (same L)) fun i => (x i, σ i)).det
    · rw [hρ]; split_ifs with ν1
      --> ν1 : ν = 1  ⊢ 1 ^ n ^ 3 * … ≤ …
      · rw [show mat (ker (same L)) (fun i => (x i, σ i)) = 1 by ext; /-> i✝ j✝ : Fin (n ^ 3)  ⊢ mat (ker (same L)) (fun i => (x i, σ i)) i✝ j✝ = 1 i✝ j✝ -/ simp [mat, ker, same, hL, ν1, Matrix.one_apply],
          Matrix.det_one, one_pow, one_mul]
        --> ⊢ (Matrix.of fun i j => ker (same (gs (T / 2))) (x i, σ i) (x j, σ j)).det ≤ 1
        exact det_le_one (pg _ _) (by simp [ker, same, gs])
      --> ν1 : ¬ν = 1  ⊢ (1 - ν) ^ n ^ 3 * … ≤ …
      · rw [d, ok.mat_eq]; /-> ⊢ (Matrix.of fun i j => ker (same L) (x i, σ i) (x j, σ j)).det ≤ ((Matrix.of fun i j => ker (same L) (x i, σ i) (x j, σ j)) + Matrix.diagonal fun x => ν).det -/ exact det_shift (ok.pd _ _) ok.ν0.le
    --> x : Fin (n ^ 3) → Space  ⊢ rexp (-(en u x / 2)) ≤ jas (ker w) fun i => (x i, σ i)
    · rw [← neg_div]; /-> ⊢ rexp (-en u x / 2) ≤ jas (ker w) fun i => (x i, σ i) -/ exact jas_anti (w' := ker fun _ => W) (fun _ _ => hw _ _) fun i => (x i, σ i)
  have k3 := ok.spins n σ
  --> k3 : ↑(n ^ 3).factorial * ∫ (x : Fin (n ^ 3) → Space), wt (ker (same L)) (ker w) fun i => (x i, σ i) ∂pw (mb n) (n ^ 3) ≤ ↑(stab σ).card * ∫ (X : Fin (n ^ 3) → Om), wt (ker (same L)) (ker w) X ∂pw (mo n) (n ^ 3)
  have k4 := (ok.term_le (μ := mo n) (exp_pos ζ).le (n ^ 3)).trans (he n)
  --> k4 : rexp ζ ^ n ^ 3 / ↑(n ^ 3).factorial * ∫ (X : Fin (n ^ 3) → Om), wt (ker (same L)) (ker w) X ∂pw (mo n) (n ^ 3) ≤ rexp (e n)
  have c0 := stab_pos σ
  --> c0 : 0 < ↑(stab σ).card
  rw [← le_div_iff₀' (by positivity)] at k2 k3 k4
  --> k2 : … ≤ (∫ (x : Fin (n ^ 3) → Space), … ∂pw (mb n) (n ^ 3)) / ρ ^ n ^ 3
  --> k3 : … ≤ (↑(stab σ).card * …) / ↑(n ^ 3).factorial
  --> k4 : … ≤ rexp (e n) / (rexp ζ ^ n ^ 3 / ↑(n ^ 3).factorial)
  grw [k2, k3, k4] at k1
  --> k1 : … ≤ … * (↑(stab σ).card * (rexp (e n) / (rexp ζ ^ n ^ 3 / ↑(n ^ 3).factorial)) / ↑(n ^ 3).factorial / ρ ^ n ^ 3)
  replace k1 := k1.trans_eq (show _ = exp (e n + (n ^ 3 : ℕ) * (l - ζ)) by
    rw [exp_add, exp_nat_mul, exp_sub, el, div_pow, div_pow]; /-> ⊢ … = rexp (e n) * (gi (2 * π ^ 2 / T) ^ n ^ 3 / ρ ^ n ^ 3 / rexp ζ ^ n ^ 3) -/ field_simp)
  --> k1 : … ≤ rexp (e n + ↑(n ^ 3) * (l - ζ))
  clear k2 k3 k4
  rw [← div_le_one (exp_pos _), Finset.sum_div] at k1 ⊢
  --> k1 : ∑ i, rexp (-(kinetic (ψ i) / T + ∫ (x : Fin (n ^ 3) → Space), ψ i x ^ 2 * (en u x / 2))) / rexp (e n + ↑(n ^ 3) * (l - ζ)) ≤ 1
  --> ⊢ ∑ i, rexp (-energy (coulomb n) (ψ i) / temperature) / rexp (-(↑n ^ 3 * bound) / temperature) ≤ 1
  simp only [← exp_sub] at k1 ⊢
  --> k1 : ∑ x, rexp (-(kinetic (ψ x) / T + ∫ (x_1 : Fin (n ^ 3) → Space), ψ x x_1 ^ 2 * (en u x_1 / 2)) - (e n + ↑(n ^ 3) * (l - ζ))) ≤ 1
  --> ⊢ ∑ x, rexp (-energy (coulomb n) (ψ x) / temperature - -(↑n ^ 3 * bound) / temperature) ≤ 1
  refine (Finset.sum_le_sum fun a ha => exp_le_exp.2 ?_).trans k1
  --> a : Fin m;  ha : a ∈ Finset.univ
  --> ⊢ -energy (coulomb n) (ψ a) / temperature - -(↑n ^ 3 * bound) / temperature ≤ -(kinetic (ψ a) / T + ∫ (x : Fin (n ^ 3) → Space), ψ a x ^ 2 * (en u x / 2)) - (e n + ↑(n ^ 3) * (l - ζ))
  have k5 := exp_le_one_iff.1 ((Finset.single_le_sum (fun _ _ => (exp_pos _).le) ha).trans k1)
  --> k5 : -(kinetic (ψ a) / T + ∫ (x : Fin (n ^ 3) → Space), ψ a x ^ 2 * (en u x / 2)) - (e n + ↑(n ^ 3) * (l - ζ)) ≤ 0
  have k6 := hE n _ _ (hψ a)
  --> k6 : (∫ (x : Fin (n ^ 3) → Space), ψ a x ^ 2 * (en (fun a b => T * W (a - b)) x / 2)) - E n ≤ ∫ (x : Fin (n ^ 3) → Space), coulomb n x * ψ a x ^ 2
  have k7 (x : Fin (n ^ 3) → Space) : en (fun a b => T * W (a - b)) x = T * en u x := by simp [en, u, Finset.mul_sum]
  simp only [k7, mul_div_assoc, mul_left_comm _ T, integral_const_mul] at k6
  --> k6 : (T * ∫ (a_1 : Fin (n ^ 3) → Space), ψ a a_1 ^ 2 * (en u a_1 / 2)) - E n ≤ …
  have k8 : T * e n + E n < (-bound - T * (l - ζ)) * n ^ 3 :=
    ((div_lt_iff₀ v0).1 hn).trans_eq (by unfold vol; /-> ⊢ (-bound - T * (l - ζ)) / side ^ 3 * (side * ↑n) ^ 3 = (-bound - T * (l - ζ)) * ↑n ^ 3 -/ field_simp)
  rw [← sub_div, div_le_iff₀' t0]
  --> ⊢ -energy (coulomb n) (ψ a) - -(↑n ^ 3 * bound) ≤ temperature * (… - (e n + ↑(n ^ 3) * (l - ζ)))
  refine le_trans ?_ (mul_le_mul_of_nonpos_right hT k5)
  --> ⊢ -energy (coulomb n) (ψ a) - -(↑n ^ 3 * bound) ≤ T * (-(kinetic (ψ a) / T + ∫ (x : Fin (n ^ 3) → Space), ψ a x ^ 2 * (en u x / 2)) - (e n + ↑(n ^ 3) * (l - ζ)))
  have := mul_div_cancel₀ (kinetic (ψ a)) T0.ne'
  --> this : T * (kinetic (ψ a) / T) = kinetic (ψ a)
  unfold energy; push_cast; /-> ⊢ -(kinetic (ψ a) + ∫ (x : Fin (n ^ 3) → Space), coulomb n x * ψ a x ^ 2) - -(↑n ^ 3 * bound) ≤ T * (… - (e n + ↑n ^ 3 * (l - ζ))) -/ linarith
end HEG
end

/-! ## The exact pressure of the ideal Fermi gas, an alternative start for degenerate electrons -/
noncomputable section
namespace HEG
open Real Filter Topology Set

/-- The Fourier transform of a sum of Gaussians. -/
def hat (n : ℕ) (e c : ℕ → ℝ) := mx n (fun k => π ^ 2 / e k) fun k => c k * gi (e k)

section
variable {n n' : ℕ} {e e' : ℕ → ℝ} (c c' : ℕ → ℝ) (h : ∀ k < n, 0 < e k) (h' : ∀ k < n', 0 < e' k)
include h
lemma hat_pos : ∀ k < n, 0 < π ^ 2 / e k := fun k hk => div_pos (by positivity) (h k hk)
include h'
lemma mx_dot :
    ∫ d, mx n e c d * mx n' e' c' d = ∑ k ∈ Finset.range (n * n'), c (k / n') * c' (k % n') * gi (e (k / n') + e' (k % n')) := by
  simpa only [zero_sub, mx_neg, mx_zero] using mx_conv c c' h h' 0 0
lemma hat_dot : ∫ d, mx n e c d * mx n' e' c' d = ∫ d, hat n e c d * hat n' e' c' d := by
  rw [mx_dot _ _ h h', hat, hat, mx_dot _ _ (hat_pos h) (hat_pos h'), Finset.sum_range, Finset.sum_range]
  --> ⊢ ∑ i, c (↑i / n') * c' (↑i % n') * gi (e (↑i / n') + e' (↑i % n')) = ∑ i, c (↑i / n') * gi (e (↑i / n')) * (c' (↑i % n') * gi (e' (↑i % n'))) * gi (π ^ 2 / e (↑i / n') + π ^ 2 / e' (↑i % n'))
  refine Finset.sum_congr rfl fun k _ => ?_
  --> k : Fin (n * n');  x✝ : k ∈ Finset.univ
  --> ⊢ c (↑k / n') * c' (↑k % n') * gi (e (↑k / n') + e' (↑k % n')) = c (↑k / n') * gi (e (↑k / n')) * (c' (↑k % n') * gi (e' (↑k % n'))) * gi (π ^ 2 / e (↑k / n') + π ^ 2 / e' (↑k % n'))
  have a0 : 0 < e (k / n') := h _ k.divNat.2; have b0 : 0 < e' (k % n') := h' _ k.modNat.2
  generalize e (k / n') = a at *; generalize e' (k % n') = b at *
  --> a : ℝ;  a0 : 0 < a;  b : ℝ;  b0 : 0 < b
  --> ⊢ c (↑k / n') * c' (↑k % n') * gi (a + b) = c (↑k / n') * gi a * (c' (↑k % n') * gi b) * gi (π ^ 2 / a + π ^ 2 / b)
  rw [show gi (a + b) = gi a * gi b * gi (π ^ 2 / a + π ^ 2 / b) by
    simp only [gi, ← mul_pow]; rw [← sqrt_mul (by positivity), ← sqrt_mul (by positivity)]; congr 2; field_simp; /-> ⊢ b + a = a + b -/ ring]
  --> ⊢ c (↑k / n') * c' (↑k % n') * (gi a * gi b * gi (π ^ 2 / a + π ^ 2 / b)) = …
  ring
lemma hat_conv (d) : hat (n * n') (fun k => e (k / n') * e' (k % n') / (e (k / n') + e' (k % n')))
    (fun k => c (k / n') * c' (k % n') * gi (e (k / n') + e' (k % n'))) d = hat n e c d * hat n' e' c' d := by
  simp only [hat, mx, Finset.sum_range, Finset.sum_mul_sum, ← Fintype.sum_prod_type']
  --> ⊢ ∑ i, c (↑i / n') * c' (↑i % n') * gi (e (↑i / n') + e' (↑i % n')) * gi (e (↑i / n') * e' (↑i % n') / (e (↑i / n') + e' (↑i % n'))) * gs (π ^ 2 / (e (↑i / n') * e' (↑i % n') / (e (↑i / n') + e' (↑i % n')))) d = ∑ x, c ↑x.1 * gi (e ↑x.1) * gs (π ^ 2 / e ↑x.1) d * (c' ↑x.2 * gi (e' ↑x.2) * gs (π ^ 2 / e' ↑x.2) d)
  refine Fintype.sum_equiv finProdFinEquiv.symm _ _ fun k => ?_
  --> k : Fin (n * n')  ⊢ (long)
  have a0 : 0 < e (k / n') := h _ k.divNat.2; have b0 : 0 < e' (k % n') := h' _ k.modNat.2
  simp only [finProdFinEquiv_symm_apply, Fin.coe_divNat, Fin.coe_modNat]
  --> ⊢ c (↑k / n') * c' (↑k % n') * gi (e (↑k / n') + e' (↑k % n')) * gi (e (↑k / n') * e' (↑k % n') / (e (↑k / n') + e' (↑k % n'))) * gs (π ^ 2 / (e (↑k / n') * e' (↑k % n') / (e (↑k / n') + e' (↑k % n')))) d = c (↑k / n') * gi (e (↑k / n')) * gs (π ^ 2 / e (↑k / n')) d * (c' (↑k % n') * gi (e' (↑k % n')) * gs (π ^ 2 / e' (↑k % n')) d)
  generalize e (k / n') = a at *; generalize e' (k % n') = b at *
  --> a : ℝ;  a0 : 0 < a;  b : ℝ;  b0 : 0 < b
  --> ⊢ c (↑k / n') * c' (↑k % n') * gi (a + b) * gi (a * b / (a + b)) * gs (π ^ 2 / (a * b / (a + b))) d = c (↑k / n') * gi a * gs (π ^ 2 / a) d * (c' (↑k % n') * gi b * gs (π ^ 2 / b) d)
  have : gi (a + b) * gi (a * b / (a + b)) = gi a * gi b := by
    simp only [gi, ← mul_pow]; rw [← sqrt_mul (by positivity), ← sqrt_mul (by positivity)]; congr 2; /-> ⊢ π / (a + b) * (π / (a * b / (a + b))) = π / a * (π / b) -/ field_simp
  rw [mul_assoc _ (gi (a + b)), this, show gs (π ^ 2 / (a * b / (a + b))) d = gs (π ^ 2 / a) d * gs (π ^ 2 / b) d by
    simp only [gs, ← exp_add]; congr 1; field_simp; /-> ⊢ -((a + b) * ‖d‖ ^ 2) = ‖d‖ ^ 2 * (-b + -a) -/ ring]
  --> ⊢ c (↑k / n') * c' (↑k % n') * (gi a * gi b) * (gs (π ^ 2 / a) d * gs (π ^ 2 / b) d) = …
  ring
end

lemma Good.mono {L w} {ν z p p' : ℝ} (G : Good L ν w z p) (h : p ≤ p') : Good L ν w z p' := by
  obtain ⟨ok, e, ae, he⟩ := G
  --> ok : OK (ker (same L)) (ker w) ν;  e : ℕ → ℝ;  ae : Asy e p
  --> he : ∀ (n : ℕ), Xi (mo n) (ker (same L)) (ker w) z ≤ rexp (e n)
  refine ⟨ok, _, (congrArg _ (by ring)).mp (ae.add (Asy.vol.smul (p' - p))), fun n => (he n).trans (exp_le_exp.2 ?_)⟩
  --> n : ℕ  ⊢ e n ≤ e n + (p' - p) * vol n
  exact le_add_of_nonneg_right (mul_nonneg (sub_nonneg.2 h) (mb_vol n ▸ measureReal_nonneg))

variable {a c ν z p : ℝ} (a0 : 0 < a) (c0 : 0 < c)
include a0 c0

/-- One step in the fugacity, with a polynomial in the kernel as the test function. -/
lemma Good.poly (G : Good (fun d => c * gs a d) ν (fun _ _ => 0) z p) (hz : 0 ≤ z) {z' : ℝ} (hz' : z ≤ z') (P : Polynomial ℝ) :
    let x (d) := c * gi a * gs (π ^ 2 / a) d
    Good (fun d => c * gs a d) ν (fun _ _ => 0) z' (p + 2 * ((z' - z) * (1 - c) + ∫ d, x d * (z' - z -
      x d * P.eval (x d) * (2 - P.eval (x d)) * (z' ^ 2 - z ^ 2) / 2 + (x d * P.eval (x d)) ^ 2 * (z' ^ 3 - z ^ 3) / 3))) := by
  intro x
  --> x : Space → ℝ
  --> ⊢ Good (fun d => c * gs a d) ν (fun x x_1 => 0) z' (p + 2 * ((z' - z) * (1 - c) + ∫ (d : Space), x d * (z' - z - x d * Polynomial.eval (x d) P * (2 - Polynomial.eval (x d) P) * (z' ^ 2 - z ^ 2) / 2 + (x d * Polynomial.eval (x d) P) ^ 2 * (z' ^ 3 - z ^ 3) / 3)))
  have hl : ∀ k < 1, 0 < a := fun _ _ => a0
  have hk : ∀ k < P.natDegree + 1, 0 < a / (k + 1 : ℕ) := fun _ _ => by positivity
  let b (k : ℕ) := P.coeff k * (c * gi a) ^ (k + 1) / gi (a / (k + 1 : ℕ))
  have eL : (fun d => c * gs a d) = mx 1 (fun _ => a) fun _ => c := by ext; /-> x✝ : Space  ⊢ c * gs a x✝ = mx 1 (fun x => a) (fun x => c) x✝ -/ simp [mx]
  --> eL : (fun d => c * gs a d) = mx 1 (fun x => a) fun x => c
  have xL (d) : hat 1 (fun _ => a) (fun _ => c) d = x d := by simp [hat, mx, x]
  --> xL : ∀ (d : Space), hat 1 (fun x => a) (fun x => c) d = x d
  have xK (d) : hat (P.natDegree + 1) (fun k => a / (k + 1 : ℕ)) b d = x d * P.eval (x d) := by
    rw [P.eval_eq_sum_range, Finset.mul_sum, hat, mx]; refine Finset.sum_congr rfl fun k _ => ?_
    --> k : ℕ;  x✝ : k ∈ Finset.range (P.natDegree + 1)
    --> ⊢ b k * gi (a / ↑(k + 1)) * gs (π ^ 2 / (a / ↑(k + 1))) d = x d * (P.coeff k * x d ^ k)
    rw [div_mul_cancel₀ _ (gi_pos (by positivity)).ne', show gs (π ^ 2 / (a / (k + 1 : ℕ))) d = gs (π ^ 2 / a) d ^ (k + 1) by
      simp only [gs, ← exp_nat_mul]; congr 1; /-> ⊢ -(π ^ 2 / (a / ↑(k + 1)) * ‖d‖ ^ 2) = ↑(k + 1) * -(π ^ 2 / a * ‖d‖ ^ 2) -/ field_simp]
    --> ⊢ P.coeff k * (c * gi a) ^ (k + 1) * gs (π ^ 2 / a) d ^ (k + 1) = x d * (P.coeff k * x d ^ k)
    simp only [x]; /-> ⊢ … = c * gi a * gs (π ^ 2 / a) d * (P.coeff k * (c * gi a * gs (π ^ 2 / a) d) ^ k) -/ ring
  have iK := mx_ib b hk; have iL := mx_ib (fun _ => c) hl
  --> iK : IB (mx (P.natDegree + 1) (fun k => a / ↑(k + 1)) b);  iL : IB (mx 1 (fun k => a) fun x => c)
  have ix : IB x := (gs_ib (by positivity)).smul _
  have bP := ix.b.cont P.continuous; have iP := ix.mul bP
  --> bP : BM fun x_1 => Polynomial.eval (x x_1) P;  iP : IB fun d => x d * Polynomial.eval (x d) P
  have x1 : ∫ d, x d = c := by
    simp only [x, integral_const_mul]
    --> ⊢ c * gi a * ∫ (a_1 : Space), gs (π ^ 2 / a) a_1 = c
    rw [gs_int (by positivity), mul_assoc, gi, gi, ← mul_pow, ← sqrt_mul (by positivity), show π / a * (π / (π ^ 2 / a)) = 1 by field_simp]
    --> ⊢ c * √1 ^ 3 = c
    simp
  rw [eL] at G ⊢
  --> G : Good (mx 1 (fun x => a) fun x => c) ν (fun x x_1 => 0) z p
  --> ⊢ Good (mx 1 (fun x => a) fun x => c) ν (fun x x_1 => 0) z' …
  have := G.free hz hz' iL.b iK (mx_ib _ (pair_pos hk hl)).b fun x y => by
    --> xL : ∀ (d : Space), hat 1 (fun x => a) (fun x => c) d = x✝ d
    --> xK : ∀ (d : Space), hat (P.natDegree + 1) (fun k => a / ↑(k + 1)) b d = x✝ d * Polynomial.eval (x✝ d) P
    --> ix : IB x✝;  bP : BM fun x => Polynomial.eval (x✝ x) P
    --> iP : IB fun d => x✝ d * Polynomial.eval (x✝ d) P;  x1 : ∫ (d : Space), x✝ d = c;  x y : Space
    --> ⊢ ∫ (u : Space), mx (P.natDegree + 1) (fun k => a / ↑(k + 1)) b (x - u) * mx 1 (fun x => a) (fun x => c) (u - y) = mx ((P.natDegree + 1) * 1) (fun k => a / ↑(k / 1 + 1) * a / (a / ↑(k / 1 + 1) + a)) ?m.738 (x - y)
    simp only [← neg_sub y, mx_neg 1]; rw [neg_sub]; /-> ⊢ ∫ (u : Space), … * mx 1 (fun x => a) (fun x => c) (y - u) = … -/ exact mx_conv b (fun _ => c) hk hl x y
  simp only [mul_sub (mx _ _ _ _), mul_left_comm _ (2 : ℝ)] at this
  rw [integral_sub ((iK.mul iL.b).smul 2).i (iK.mul iK.b).i, integral_const_mul, hat_dot _ _ hk hk, hat_dot _ _ hk (pair_pos hk hl),
    hat_dot _ _ hk hl] at this
  simp only [hat_conv b (fun _ => c) hk hl, xK, xL] at this
  --> this : Good (mx 1 (fun x => a) fun x => c) ν (fun x x_1 => 0) z' (p + 2 * (z' - z - ((2 * ∫ (d : Space), x d * Polynomial.eval (x d) P * x d) - ∫ (d : Space), x d * Polynomial.eval (x d) P * (x d * Polynomial.eval (x d) P)) * (z' ^ 2 - z ^ 2) / 2 + (∫ (d : Space), x d * Polynomial.eval (x d) P * (x d * Polynomial.eval (x d) P * x d)) * (z' ^ 3 - z ^ 3) / 3))
  refine (congrArg _ ?_).mp this
  --> ⊢ p + 2 * (z' - z - ((2 * ∫ (d : Space), x d * Polynomial.eval (x d) P * x d) - ∫ (d : Space), x d * Polynomial.eval (x d) P * (x d * Polynomial.eval (x d) P)) * (z' ^ 2 - z ^ 2) / 2 + (∫ (d : Space), x d * Polynomial.eval (x d) P * (x d * Polynomial.eval (x d) P * x d)) * (z' ^ 3 - z ^ 3) / 3) = p + …
  rw [integral_congr_ae (f := fun d => x d * (_ + _)) (g := fun d => (z' - z) * x d + -(z' ^ 2 - z ^ 2) * (x d * P.eval (x d) * x d) +
    (z' ^ 2 - z ^ 2) / 2 * (x d * P.eval (x d) * (x d * P.eval (x d))) + (z' ^ 3 - z ^ 3) / 3 * (x d * P.eval (x d) * (x d * P.eval (x d) * x d)))
    (ae_of_all _ fun d => by ring), integral_add, integral_add, integral_add]
  --> ⊢ … = p + 2 * ((z' - z) * (1 - c) + ((((∫ (a : Space), (z' - z) * x a) + ∫ (a : Space), -(z' ^ 2 - z ^ 2) * (x a * Polynomial.eval (x a) P * x a)) + ∫ (a : Space), (z' ^ 2 - z ^ 2) / 2 * (x a * Polynomial.eval (x a) P * (x a * Polynomial.eval (x a) P))) + ∫ (a : Space), (z' ^ 3 - z ^ 3) / 3 * (x a * Polynomial.eval (x a) P * (x a * Polynomial.eval (x a) P * x a))))
  · simp only [integral_const_mul, x1]; /-> ⊢ … = p + 2 * ((z' - z) * (1 - c) + ((((z' - z) * c + -(z' ^ 2 - z ^ 2) * ∫ (d : Space), x d * Polynomial.eval (x d) P * x d) + (z' ^ 2 - z ^ 2) / 2 * ∫ (d : Space), x d * Polynomial.eval (x d) P * (x d * Polynomial.eval (x d) P)) + (z' ^ 3 - z ^ 3) / 3 * ∫ (d : Space), x d * Polynomial.eval (x d) P * (x d * Polynomial.eval (x d) P * x d))) -/ ring
  --> ⊢ Integrable (fun a => (z' - z) * x a) volume
  all_goals clear_value x; refine IB.i ?_; repeat' first | exact ix.smul _ | apply IB.add | exact (iP.mul (by bm [ix.b])).smul _

theorem KOK.fermi (h : KOK (fun d => c * gs a d) ν) (hz : 0 < z)
    (hp : 2 * (z * (1 - c) + ∫ d, log (1 + z * (c * gi a * gs (π ^ 2 / a) d))) < p) :
    Good (fun d => c * gs a d) ν (fun _ _ => 0) z p := by
  obtain ⟨ε, ε0, hε⟩ := exists_pos_mul_lt (sub_pos.2 hp) (2 * z * c)
  --> ε : ℝ;  ε0 : 0 < ε
  --> hε : 2 * z * c * ε < p - 2 * (z * (1 - c) + ∫ (d : Space), log (1 + z * (c * gi a * gs (π ^ 2 / a) d)))
  have g0 := gi_pos a0
  --> g0 : 0 < gi a
  have ix := (gs_ib (a := π ^ 2 / a) (by positivity)).smul (c * gi a)
  --> ix : IB fun d => c * gi a * gs (π ^ 2 / a) d
  have hx (d) : c * gi a * gs (π ^ 2 / a) d ∈ Icc 0 (c * gi a) := ⟨by unfold gs; /-> d : Space  ⊢ 0 ≤ c * gi a * rexp (-(π ^ 2 / a * ‖d‖ ^ 2)) -/ positivity,
    mul_le_of_le_one_right (by positivity) ((le_abs_self _).trans (gs_le (by positivity) d))⟩
  have x1 : ∫ d, c * gi a * gs (π ^ 2 / a) d = c := by
    rw [integral_const_mul, gs_int (by positivity), mul_assoc, gi, gi, ← mul_pow, ← sqrt_mul (by positivity),
      show π / a * (π / (π ^ 2 / a)) = 1 by field_simp]
    --> ⊢ c * √1 ^ 3 = c
    simp
  obtain ⟨x, ex⟩ : ∃ x : Space → ℝ, ∀ d, c * gi a * gs (π ^ 2 / a) d = x d := ⟨_, fun _ => rfl⟩
  simp only [ex] at ix hx x1 hε
  --> ix : IB fun d => x d;  hx : ∀ (d : Space), x d ∈ Icc 0 (c * gi a);  x1 : ∫ (d : Space), x d = c
  --> hε : 2 * z * c * ε < p - 2 * (z * (1 - c) + ∫ (d : Space), log (1 + z * x d))
  have il {u : ℝ} (hu : 0 ≤ u) : Integrable fun d => log (1 + u * x d) :=
    (ix.smul u).i.mono' ((ix.smul u).b.m.const_add 1).log.aestronglyMeasurable (ae_of_all _ fun d => by
      --> u : ℝ;  hu : 0 ≤ u;  d : Space  ⊢ ‖log (1 + u * x d)‖ ≤ u * x d
      have := mul_nonneg hu (hx d).1
      --> this : 0 ≤ u * x d
      rw [norm_of_nonneg (log_nonneg (by linarith))]; /-> ⊢ log (1 + u * x d) ≤ u * x d -/ linarith [log_le_sub_one_of_pos (show 0 < 1 + u * x d by linarith)])
  let Φ (u v y P : ℝ) := 1 - y * P * (2 - P) * (v + u) / 2 + (y * P) ^ 2 * (v ^ 2 + u * v + u ^ 2) / 3 - (1 + v * y)⁻¹
  obtain ⟨η, η0, hη⟩ := Metric.eventually_nhds_iff.1 (((isCompact_Icc (a := 0) (b := z)).prod
      (isCompact_Icc (a := 0) (b := c * gi a))).eventually_forall_of_forall_eventually (x₀ := (0 : ℝ × ℝ))
      (P := fun e q => Φ q.1 (q.1 + e.1) q.2 ((1 + q.1 * q.2)⁻¹ + e.2) < ε) fun q hq => by
    --> q : ℝ × ℝ;  hq : q ∈ Icc 0 z ×ˢ Icc 0 (c * gi a)
    --> ⊢ ∀ᶠ (z : (ℝ × ℝ) × ℝ × ℝ) in 𝓝 (0, q), Φ z.2.1 (z.2.1 + z.1.1) z.2.2 ((1 + z.2.1 * z.2.2)⁻¹ + z.1.2) < ε
    have := hq.1.1; have := hq.2.1
    --> this✝ : 0 ≤ q.1;  this : 0 ≤ q.2
    refine ContinuousAt.eventually_lt ?_ continuousAt_const (lt_of_eq_of_lt ?_ ε0)
    --> ⊢ ContinuousAt (fun z => Φ z.2.1 (z.2.1 + z.1.1) z.2.2 ((1 + z.2.1 * z.2.2)⁻¹ + z.1.2)) (0, q)
    · simp only [Φ]; /-> ⊢ ContinuousAt (fun z => 1 - z.2.2 * ((1 + z.2.1 * z.2.2)⁻¹ + z.1.2) * (2 - ((1 + z.2.1 * z.2.2)⁻¹ + z.1.2)) * (z.2.1 + z.1.1 + z.2.1) / 2 + (z.2.2 * ((1 + z.2.1 * z.2.2)⁻¹ + z.1.2)) ^ 2 * ((z.2.1 + z.1.1) ^ 2 + z.2.1 * (z.2.1 + z.1.1) + z.2.1 ^ 2) / 3 - (1 + (z.2.1 + z.1.1) * z.2.2)⁻¹) (0, q) -/ fun_prop (disch := simp; positivity)
    --> ⊢ Φ (0, q).2.1 ((0, q).2.1 + (0, q).1.1) (0, q).2.2 ((1 + (0, q).2.1 * (0, q).2.2)⁻¹ + (0, q).1.2) = 0
    · simp only [Φ, Prod.fst_zero, Prod.snd_zero, add_zero]; field_simp; /-> ⊢ ((1 + q.2 * q.1) ^ 2 * 2 - q.2 * q.1 * ((1 + q.2 * q.1) * 2 - 1) * (1 + 1)) * 3 + q.2 ^ 2 * q.1 ^ 2 * 2 * (1 + 1 + 1) - (1 + q.2 * q.1) * 2 * 3 = (1 + q.2 * q.1) ^ 2 * 2 * 3 * 0 -/ ring)
  --> η : ℝ;  η0 : η > 0
  --> hη : ∀ ⦃y : ℝ × ℝ⦄, dist y 0 < η → ∀ y_1 ∈ Icc 0 z ×ˢ Icc 0 (c * gi a), Φ y_1.1 (y_1.1 + y.1) y_1.2 ((1 + y_1.1 * y_1.2)⁻¹ + y.2) < ε
  obtain ⟨M, hM⟩ := exists_nat_gt (z / η)
  --> M : ℕ;  hM : z / η < ↑M
  have M0 := (div_pos hz η0).trans hM
  --> M0 : 0 < ↑M
  obtain ⟨Δ, Δ0, Δ1, rfl⟩ : ∃ Δ > 0, Δ < η ∧ z = M * Δ := ⟨z / M, by positivity, (div_lt_comm₀ η0 M0).1 hM, by field_simp⟩
  --> ⊢ Good (fun d => c * gs a d) ν (fun x x_1 => 0) (↑M * Δ) p
  suffices ∀ k ≤ M, Good (fun d => c * gs a d) ν (fun _ _ => 0) (k * Δ) (2 * (k * Δ * (1 - c + c * ε) + ∫ d, log (1 + k * Δ * x d))) from
    (this M le_rfl).mono (by linarith)
  --> ⊢ ∀ k ≤ M, Good (fun d => c * gs a d) ν (fun x x_1 => 0) (↑k * Δ) (2 * (↑k * Δ * (1 - c + c * ε) + ∫ (d : Space), log (1 + ↑k * Δ * x d)))
  intro k hk
  --> k : ℕ;  hk : k ≤ M
  induction k with
  --> hk : 0 ≤ M
  --> ⊢ Good (fun d => c * gs a d) ν (fun x x_1 => 0) (↑0 * Δ) (2 * (↑0 * Δ * (1 - c + c * ε) + ∫ (d : Space), log (1 + ↑0 * Δ * x d)))
  | zero => simpa using h.good
  | succ k ih =>
    --> ih : k ≤ M → Good (fun d => c * gs a d) ν (fun x x_1 => 0) (↑k * Δ) (2 * (↑k * Δ * (1 - c + c * ε) + ∫ (d : Space), log (1 + ↑k * Δ * x d)))
    --> hk : k + 1 ≤ M
    --> ⊢ Good (fun d => c * gs a d) ν (fun x x_1 => 0) (↑(k + 1) * Δ) (2 * (↑(k + 1) * Δ * (1 - c + c * ε) + ∫ (d : Space), log (1 + ↑(k + 1) * Δ * x d)))
    have hu : k * Δ ∈ Icc 0 (M * Δ) := ⟨by positivity, by gcongr; /-> ⊢ k ≤ M -/ omega⟩
    specialize ih (by omega); rw [Nat.cast_succ, add_one_mul]; generalize k * Δ = u at *
    --> u : ℝ
    --> ih : Good (fun d => c * gs a d) ν (fun x x_1 => 0) u (2 * (u * (1 - c + c * ε) + ∫ (d : Space), log (1 + u * x d)))
    --> hu : u ∈ Icc 0 (↑M * Δ)
    --> ⊢ Good (fun d => c * gs a d) ν (fun x x_1 => 0) (u + Δ) (2 * ((u + Δ) * (1 - c + c * ε) + ∫ (d : Space), log (1 + (u + Δ) * x d)))
    have u0 := hu.1
    --> u0 : 0 ≤ u
    obtain ⟨P, hP⟩ := exists_polynomial_near_of_continuousOn 0 (c * gi a) (fun y => (1 + u * y)⁻¹)
      (.inv₀ (by fun_prop) fun y hy => by have := hy.1; positivity) η η0
    --> P : Polynomial ℝ;  hP : ∀ x ∈ Icc 0 (c * gi a), |Polynomial.eval x P - (1 + u * x)⁻¹| < η
    refine (ih.poly a0 c0 u0 (le_add_of_nonneg_right Δ0.le) P).mono ?_
    have i := (il (add_nonneg u0 Δ0.le)).sub' (il u0)
    --> i : Integrable (fun a => log (1 + (u + Δ) * x a) - log (1 + u * x a)) volume  ⊢ (long)
    have bP := ix.b.cont P.continuous
    --> bP : BM fun x_1 => Polynomial.eval (x x_1) P  ⊢ (long)
    simp only [ex]
    --> ⊢ 2 * (u * (1 - c + c * ε) + ∫ (d : Space), log (1 + u * x d)) + 2 * ((u + Δ - u) * (1 - c) + ∫ (d : Space), x d * (u + Δ - u - x d * Polynomial.eval (x d) P * (2 - Polynomial.eval (x d) P) * ((u + Δ) ^ 2 - u ^ 2) / 2 + (x d * Polynomial.eval (x d) P) ^ 2 * ((u + Δ) ^ 3 - u ^ 3) / 3)) ≤ 2 * …
    grw [integral_mono (f := fun d => x d * (_ + _)) (ix.mul (by bm [ix.b])).i (i.fun_add (ix.smul (Δ * ε)).i) fun d => ?_]
    --> ⊢ … + 2 * ((u + Δ - u) * (1 - c) + ∫ (x_1 : Space), log (1 + (u + Δ) * x x_1) - log (1 + u * x x_1) + Δ * ε * x x_1) ≤ …
    · rw [integral_add i (ix.smul _).i, integral_sub (il (add_nonneg u0 Δ0.le)) (il u0), integral_const_mul, x1]; /-> ⊢ … + 2 * ((u + Δ - u) * (1 - c) + (((∫ (a : Space), log (1 + (u + Δ) * x a)) - ∫ (a : Space), log (1 + u * x a)) + Δ * ε * c)) ≤ … -/ linarith
    --> d : Space  ⊢ (fun d => …) d ≤ log (1 + (u + Δ) * x d) - log (1 + u * x d) + Δ * ε * x d
    have k1 := (@hη (Δ, P.eval (x d) - (1 + u * x d)⁻¹) (by simpa [abs_of_pos Δ0, Δ1] using hP _ (hx d)) (u, x d) ⟨hu, hx d⟩).le
    --> k1 : Φ (u, x d).1 ((u, x d).1 + (Δ, Polynomial.eval (x d) P - (1 + u * x d)⁻¹).1) (u, x d).2 ((1 + (u, x d).1 * (u, x d).2)⁻¹ + (Δ, Polynomial.eval (x d) P - (1 + u * x d)⁻¹).2) ≤ ε
    have y0 := (hx d).1
    --> y0 : 0 ≤ x d
    have k2 := log_le_sub_one_of_pos (show 0 < (1 + u * x d) / (1 + (u + Δ) * x d) by positivity)
    --> k2 : log ((1 + u * x d) / (1 + (u + Δ) * x d)) ≤ (1 + u * x d) / (1 + (u + Δ) * x d) - 1
    rw [log_div (by positivity) (by positivity), div_sub_one (by positivity)] at k2
    --> k2 : log (1 + u * x d) - log (1 + (u + Δ) * x d) ≤ (1 + u * x d - (1 + (u + Δ) * x d)) / (1 + (u + Δ) * x d)
    simp only [Φ, add_sub_cancel] at k1
    --> k1 : 1 - x d * Polynomial.eval (x d) P * (2 - Polynomial.eval (x d) P) * (u + Δ + u) / 2 + (x d * Polynomial.eval (x d) P) ^ 2 * ((u + Δ) ^ 2 + u * (u + Δ) + u ^ 2) / 3 - (1 + (u + Δ) * x d)⁻¹ ≤ ε
    linear_combination x d * Δ * k1 + k2
end HEG
end

/-! ## From the numerical facts to the hypotheses of the steps -/
noncomputable section
namespace HEG
open Real Filter Topology Set
open Numerics hiding gi

lemma exp_rest (x : ℝ) : |exp x - ∑ d ∈ Finset.range 6, x ^ d / d.factorial| ≤ |x| ^ 6 / 720 * exp |x| := by
  have S (x : ℝ) : HasSum (fun n : ℕ => x ^ n / n.factorial) (exp x) := exp_eq_exp_ℝ ▸ NormedSpace.expSeries_div_hasSum_exp x
  refine ((hasSum_nat_add_iff' 6).2 (S x)).norm_le_of_bounded ((S |x|).mul_left _) fun n => ?_
  --> n : ℕ  ⊢ ‖x ^ (n + 6) / ↑(n + 6).factorial‖ ≤ |x| ^ 6 / 720 * (|x| ^ n / ↑n.factorial)
  rw [norm_div, norm_pow, norm_eq_abs, Real.norm_natCast, div_mul_div_comm, ← pow_add, add_comm]
  --> ⊢ |x| ^ (6 + n) / ↑(6 + n).factorial ≤ |x| ^ (6 + n) / (720 * ↑n.factorial)
  gcongr
  --> ⊢ 720 * ↑n.factorial ≤ ↑(6 + n).factorial
  exact_mod_cast Nat.le_of_dvd (Nat.factorial_pos _) (Nat.factorial_mul_factorial_dvd_factorial_add 6 n)

def Grid (i : ℕ) : Prop :=
  0 < hw (i / F) ∧ |pos i| + dl (i / F) ≤ 1 ∧ rb (i + 1) ^ 2 - rb i ^ 2 ≤ 2 * dl (i / F) * hw (i / F)

/-- `x` is within `r` of `a`, and `σ * δ` is a known part of the difference. -/
def Aff (δ x a σ r : ℝ) : Prop := |x - a - σ * δ| ≤ r - |σ|
lemma Aff.ball {δ x a σ r : ℝ} (h : Aff δ x a σ r) (d : |δ| ≤ 1) : |x - a| ≤ r := by
  have : |σ * δ| ≤ |σ| := by grw [abs_mul, d, mul_one]
  unfold Aff at h; /-> h : |x - a - σ * δ| ≤ r - |σ| -/ linarith [abs_sub_abs_le_abs_sub (x - a) (σ * δ)]

lemma enclose {i : ℕ} (G : Grid i) {x : ℝ} (hx : x ∈ Icc (rb i ^ 2) (rb (i + 1) ^ 2)) : ∃ δ, |δ| ≤ 1 ∧
    ∀ (n : ℕ) (e c a : ℕ → ℝ), (∀ d < 6, a d = ∑ k ∈ Finset.range n, c k * taylor (e k) (i / F) d) →
    Aff δ (mix n e c x) (∑ d ∈ Finset.range 6, a d * power i d) (dl (i / F) * a 1)
      (∑ k ∈ Finset.range n, |c k| * rest (e k) (i / F) + dl (i / F) * ∑ d ∈ Finset.range 6, d * |a d|) ∧
    |∑ d ∈ Finset.range 6, a d * power i d| ≤ ∑ d ∈ Finset.range 6, |a d| := by
  obtain ⟨h0, h1, h2⟩ := G
  --> h0 : 0 < hw (i / F);  h1 : |pos i| + dl (i / F) ≤ 1
  --> h2 : rb (i + 1) ^ 2 - rb i ^ 2 ≤ 2 * dl (i / F) * hw (i / F)
  obtain ⟨s, rfl⟩ : ∃ s, x = x0 (i / F) + hw (i / F) * s := ⟨(x - x0 (i / F)) / hw (i / F), by field_simp; /-> ⊢ x = x0 (i / F) + (x - x0 (i / F)) -/ ring⟩
  --> ⊢ ∃ δ, |δ| ≤ 1 ∧ ∀ (n : ℕ) (e c a : ℕ → ℝ), … → Aff δ (mix n e c (x0 (i / F) + hw (i / F) * s)) … (dl (i / F) * a 1) … ∧ …
  have hp : hw (i / F) * pos i = (rb i ^ 2 + rb (i + 1) ^ 2) / 2 - x0 (i / F) := mul_div_cancel₀ _ h0.ne'
  generalize i / F = I at *
  --> I : ℕ;  h0 : 0 < hw I;  h1 : |pos i| + dl I ≤ 1;  h2 : rb (i + 1) ^ 2 - rb i ^ 2 ≤ 2 * dl I * hw I
  --> hx : x0 I + hw I * s ∈ Icc (rb i ^ 2) (rb (i + 1) ^ 2)
  --> hp : hw I * pos i = (rb i ^ 2 + rb (i + 1) ^ 2) / 2 - x0 I
  --> ⊢ ∃ δ, |δ| ≤ 1 ∧ ∀ (n : ℕ) (e c a : ℕ → ℝ), (∀ d < 6, a d = ∑ k ∈ Finset.range n, c k * taylor (e k) I d) → Aff δ (mix n e c (x0 I + hw I * s)) … (dl I * a 1) (∑ k ∈ Finset.range n, |c k| * rest (e k) I + dl I * ∑ d ∈ Finset.range 6, ↑d * |a d|) ∧ …
  have d1 : |s - pos i| ≤ dl I :=
    abs_le.2 ⟨le_of_mul_le_mul_left (by linarith [hx.1]) h0, le_of_mul_le_mul_left (by linarith [hx.2]) h0⟩
  have s1 : |s| ≤ 1 := by linarith [abs_sub_abs_le_abs_sub s (pos i)]
  have d0 := (abs_nonneg _).trans d1
  --> d0 : 0 ≤ dl I
  have p1 : |pos i| ≤ 1 := by linarith
  obtain ⟨δ, δ1, hδ⟩ : ∃ δ, |δ| ≤ 1 ∧ s - pos i = dl I * δ := by
    rcases d0.eq_or_lt with h | h
    --> h : 0 = dl I
    · exact ⟨0, by simp, by simpa [← h] using d1⟩
    --> h : 0 < dl I
    · exact ⟨(s - pos i) / dl I, by rwa [abs_div, abs_of_pos h, div_le_one h], by field_simp⟩
  refine ⟨δ, δ1, fun n e c a ha => ?_⟩
  --> n : ℕ;  e c a : ℕ → ℝ;  ha : ∀ d < 6, a d = ∑ k ∈ Finset.range n, c k * taylor (e k) I d
  unfold power Aff; rw [sub_sub, add_sub_assoc]
  --> ⊢ |mix n e c (x0 I + hw I * s) - (∑ d ∈ Finset.range 6, a d * pos i ^ d + dl I * a 1 * δ)| ≤ … + (… - |dl I * a 1|) ∧ |∑ d ∈ Finset.range 6, a d * pos i ^ d| ≤ ∑ d ∈ Finset.range 6, |a d|
  refine ⟨(abs_sub_le _ (∑ d ∈ Finset.range 6, a d * s ^ d) _).trans (add_le_add ?_ ?_),
    norm_sum_le_of_le (E := ℝ) _ fun d _ => by grw [norm_eq_abs, abs_mul, abs_pow, p1]; /-> d : ℕ;  x✝ : d ∈ Finset.range 6  ⊢ |a d| * 1 ^ d ≤ |a d| -/ simp⟩
  --> ⊢ |mix n e c (x0 I + hw I * s) - ∑ d ∈ Finset.range 6, a d * s ^ d| ≤ ∑ k ∈ Finset.range n, |c k| * rest (e k) I
  · rw [Finset.sum_congr rfl fun d hd => congrArg (· * s ^ d) (ha d (Finset.mem_range.1 hd))]
    --> ⊢ |mix n e c (x0 I + hw I * s) - ∑ d ∈ Finset.range 6, (∑ k ∈ Finset.range n, c k * taylor (e k) I d) * s ^ d| ≤ …
    simp only [Finset.sum_mul]; rw [Finset.sum_comm, mix, ← Finset.sum_sub_distrib]
    --> ⊢ |∑ x ∈ Finset.range n, (c x * rexp (-(e x * (x0 I + hw I * s))) - ∑ x_1 ∈ Finset.range 6, c x * taylor (e x) I x_1 * s ^ x_1)| ≤ …
    refine norm_sum_le_of_le (E := ℝ) _ fun k _ => ?_
    --> k : ℕ;  x✝ : k ∈ Finset.range n
    --> ⊢ ‖c k * rexp (-(e k * (x0 I + hw I * s))) - ∑ x ∈ Finset.range 6, c k * taylor (e k) I x * s ^ x‖ ≤ |c k| * rest (e k) I
    have : c k * exp (-(e k * (x0 I + hw I * s))) - ∑ d ∈ Finset.range 6, c k * taylor (e k) I d * s ^ d = c k *
        (exp (-(e k * x0 I)) * (exp (-(e k * hw I) * s) - ∑ d ∈ Finset.range 6, (-(e k * hw I) * s) ^ d / d.factorial)) := by
      simp only [mul_sub, ← exp_add, Finset.mul_sum, taylor, mul_pow _ s]; congr 1
      --> ⊢ c k * rexp (-(e k * (x0 I + hw I * s))) = c k * rexp (-(e k * x0 I) + -(e k * hw I) * s)
      · ring_nf
      --> ⊢ ∑ d ∈ Finset.range 6, c k * (rexp (-(e k * x0 I)) * (-(e k * hw I)) ^ d / ↑d.factorial) * s ^ d = ∑ i ∈ Finset.range 6, c k * (rexp (-(e k * x0 I)) * ((-(e k * hw I)) ^ i * s ^ i / ↑i.factorial))
      · exact Finset.sum_congr rfl fun d _ => by ring
    rw [this, norm_eq_abs, abs_mul, abs_mul, abs_exp, rest]
    --> ⊢ |c k| * (rexp (-(e k * x0 I)) * |rexp (-(e k * hw I) * s) - ∑ d ∈ Finset.range 6, (-(e k * hw I) * s) ^ d / ↑d.factorial|) ≤ |c k| * (rexp (-(e k * x0 I)) * (|e k * hw I| ^ 6 / 720 * rexp |e k * hw I|))
    grw [exp_rest, abs_mul _ s, abs_neg, mul_le_of_le_one_right (abs_nonneg _) s1]
    --> ⊢ |c k| * (rexp (-(e k * x0 I)) * (|e k * hw I| ^ 6 / 720 * rexp (|e k * hw I| * |s|))) ≤ …
    gcongr; /-> ⊢ |e k * hw I| * |s| ≤ |e k * hw I| -/ exact mul_le_of_le_one_right (abs_nonneg _) s1
  --> ⊢ |∑ d ∈ Finset.range 6, a d * s ^ d - …| ≤ … - |dl I * a 1|
  · simp only [← Finset.add_sum_erase (Finset.range 6) _ (show 1 ∈ Finset.range 6 by simp)]
    --> ⊢ |a 1 * s ^ 1 + ∑ d ∈ (Finset.range 6).erase 1, a d * s ^ d - (a 1 * pos i ^ 1 + ∑ d ∈ (Finset.range 6).erase 1, a d * pos i ^ d + dl I * a 1 * δ)| ≤ dl I * (↑1 * |a 1| + ∑ d ∈ (Finset.range 6).erase 1, ↑d * |a d|) - |dl I * a 1|
    refine le_trans (le_of_eq (congrArg _ (by linear_combination a 1 * hδ))) (le_trans (?_ :
      |∑ d ∈ (Finset.range 6).erase 1, a d * s ^ d - ∑ d ∈ (Finset.range 6).erase 1, a d * pos i ^ d| ≤
        dl I * ∑ d ∈ (Finset.range 6).erase 1, d * |a d|) (by rw [abs_mul, abs_of_nonneg d0]; push_cast; /-> ⊢ dl I * … ≤ dl I * (1 * |a 1| + ∑ d ∈ (Finset.range 6).erase 1, ↑d * |a d|) - dl I * |a 1| -/ linarith))
    --> ⊢ |… - …| ≤ dl I * …
    rw [← Finset.sum_sub_distrib, Finset.mul_sum]
    --> ⊢ |∑ x ∈ (Finset.range 6).erase 1, (a x * s ^ x - a x * pos i ^ x)| ≤ ∑ i ∈ (Finset.range 6).erase 1, dl I * (↑i * |a i|)
    refine norm_sum_le_of_le (E := ℝ) _ fun d _ => ?_
    --> d : ℕ;  x✝ : d ∈ (Finset.range 6).erase 1  ⊢ ‖a d * s ^ d - a d * pos i ^ d‖ ≤ dl I * (↑d * |a d|)
    grw [← mul_sub, norm_eq_abs, abs_mul, abs_pow_sub_pow_le, max_le s1 p1, d1]; /-> ⊢ |a d| * (dl I * ↑d * 1 ^ (d - 1)) ≤ dl I * (↑d * |a d|) -/ exact le_of_eq (by ring)

lemma ball_mul {a b x y r s : ℝ} (h : |x - a| ≤ r) (h' : |y - b| ≤ s) : |x * y - a * b| ≤ |a| * s + r * (|b| + s) := by
  have := (abs_nonneg _).trans h
  --> this : 0 ≤ r
  grw [show x * y - a * b = a * (y - b) + (x - a) * (b + (y - b)) by ring, abs_add_le, abs_mul, abs_mul, h, abs_add_le, h']
lemma ball_lerp {a b c r s t : ℝ} (ht : t ∈ Icc 0 1) (h : |(b + a) / 2 - c| ≤ r) (h' : |b - a| ≤ s) :
    |lerp a b t - c| ≤ r + s / 2 := by
  rw [abs_le] at *; unfold lerp; /-> h : -r ≤ (b + a) / 2 - c ∧ (b + a) / 2 - c ≤ r;  h' : -s ≤ b - a ∧ b - a ≤ s  ⊢ -(r + s / 2) ≤ a + t * (b - a) - c ∧ a + t * (b - a) - c ≤ r + s / 2 -/ constructor <;> nlinarith [ht.1, ht.2]

def gam (j : ℕ) := mx (m * m) ep (GG j)
def cq (j : ℕ) := mx (m * m) ep (QQ j)
def lk (j : ℕ) := mx (ml * ml) el (LL j)
def kn (j t : ℕ) := mx (size t) (ex t) (coef j t)
lemma kn_eq (j d) : kn j 0 d = cq j d ∧ kn j 1 d = (gam (j + 1) d + gam j d) / 2 ∧ kn j 2 d = gam (j + 1) d - gam j d ∧
    kn j 3 d = (lk (j + 1) d + lk j d) / 2 ∧ kn j 4 d = lk (j + 1) d - lk j d := by
  simp [kn, mx, size, ex, coef, cq, gam, lk, div_mul_eq_mul_div, ← Finset.sum_div, add_mul, sub_mul, Finset.sum_add_distrib]
lemma gam_succ (j d) : mx (m * m) ep (PP j) d + 2 * mx (m * m) ep (PQ j) d = gam (j + 1) d - gam j d - cq j d := by
  simp only [gam, cq, mx, Finset.mul_sum, ← Finset.sum_add_distrib, ← Finset.sum_sub_distrib]
  --> ⊢ ∑ x ∈ Finset.range (m * m), (PP j x * gs (ep x) d + 2 * (PQ j x * gs (ep x) d)) = ∑ x ∈ Finset.range (m * m), (GG (j + 1) x * gs (ep x) d - GG j x * gs (ep x) d - QQ j x * gs (ep x) d)
  refine Finset.sum_congr rfl fun k _ => ?_
  --> k : ℕ;  x✝ : k ∈ Finset.range (m * m)
  --> ⊢ PP j k * gs (ep k) d + 2 * (PQ j k * gs (ep k) d) = GG (j + 1) k * gs (ep k) d - GG j k * gs (ep k) d - QQ j k * gs (ep k) d
  rw [GG]; simp; /-> ⊢ … = (GG j k + (PP j k + 2 * PQ j k + QQ j k)) * gs (ep k) d - GG j k * gs (ep k) d - QQ j k * gs (ep k) d -/ ring

lemma aff_mul {δ x a σ e r A y b τ e' r' B : ℝ} (h : |x - a - σ * δ| ≤ e) (h' : |y - b - τ * δ| ≤ e') (k : |x - a| ≤ r)
    (k' : |y - b| ≤ r') (ha : |a| ≤ A) (hb : |b| ≤ B) : |x * y - a * b - (a * τ + b * σ) * δ| ≤ A * e' + r * r' + B * e := by
  rw [show x * y - a * b - (a * τ + b * σ) * δ = a * (y - b - τ * δ) + (x - a) * (y - b) + b * (x - a - σ * δ) by ring]
  --> ⊢ |a * (y - b - τ * δ) + (x - a) * (y - b) + b * (x - a - σ * δ)| ≤ A * e' + r * r' + B * e
  exact norm_add_le_of_le (E := ℝ) (norm_add_le_of_le (norm_mul_le_of_le ha h') (norm_mul_le_of_le k k')) (norm_mul_le_of_le hb h)
lemma exp_two {u r : ℝ} (h : |u| ≤ r) : |exp u - 1 - u| ≤ exp r - 1 - r := by
  have S (x : ℝ) := (hasSum_nat_add_iff' 2).2
    (show HasSum (fun n : ℕ => x ^ n / n.factorial) (exp x) from exp_eq_exp_ℝ ▸ NormedSpace.expSeries_div_hasSum_exp x)
  simpa [Finset.sum_range_succ, sub_sub] using (S u).norm_le_of_bounded (S r) fun n => by
    rw [norm_div, norm_pow, norm_eq_abs, Real.norm_natCast]; gcongr

def Enc (i j : ℕ) (γ γ' C L L' : ℝ) : Prop := ∀ t ∈ Icc 0 1, ∃ R δ, exp (lerp γ γ' t) = R * exp (val i j 1) ∧ |δ| ≤ 1 ∧
  |R - 1| ≤ re (i / F) j ∧ |C - val i j 0| ≤ rad (i / F) j 0 ∧ |lerp L L' t - val i j 3| ≤ rl (i / F) j ∧
  |L' - L - val i j 4 - Numerics.slope (i / F) j 4 * δ| ≤ rd (i / F) j ∧ |L' - L| ≤ top (i / F) j ∧
  |C * R * lerp L L' t - val i j 0 * val i j 3 - (val i j 0 * Numerics.slope (i / F) j 3 +
    val i j 3 * (val i j 0 * Numerics.slope (i / F) j 1 + Numerics.slope (i / F) j 0)) * δ| ≤ rh (i / F) j

lemma enc {i : ℕ} (G : Grid i) {d : Space} (hx : ‖d‖ ^ 2 ∈ Icc (rb i ^ 2) (rb (i + 1) ^ 2)) (j : ℕ) :
    Enc i j (gam j d) (gam (j + 1) d) (cq j d) (lk j d) (lk (j + 1) d) := by
  obtain ⟨δ, δ1, H⟩ := enclose G hx
  --> δ : ℝ;  δ1 : |δ| ≤ 1
  --> H : ∀ (n : ℕ) (e c a : ℕ → ℝ), (∀ d < 6, a d = ∑ k ∈ Finset.range n, c k * taylor (e k) (i / F) d) → Aff δ (mix n e c (‖d‖ ^ 2)) (∑ d ∈ Finset.range 6, a d * power i d) (dl (i / F) * a 1) (∑ k ∈ Finset.range n, |c k| * rest (e k) (i / F) + dl (i / F) * ∑ d ∈ Finset.range 6, ↑d * |a d|) ∧ |∑ d ∈ Finset.range 6, a d * power i d| ≤ ∑ d ∈ Finset.range 6, |a d|
  have k (t) : Aff δ (kn j t d) (val i j t) (Numerics.slope (i / F) j t) (rad (i / F) j t) ∧ |val i j t| ≤ big (i / F) j t := by
    have := H (size t) (ex t) (coef j t) (tc (i / F) j t) fun d hd =>
      Finset.sum_congr rfl fun k hk => by simp [co, tb, Finset.mem_range.1 hk, hd]
    --> this : Aff δ (mix (size t) (ex t) (coef j t) (‖d‖ ^ 2)) (∑ d ∈ Finset.range 6, tc (i / F) j t d * power i d) (dl (i / F) * tc (i / F) j t 1) (∑ k ∈ Finset.range (size t), |coef j t k| * rest (ex t k) (i / F) + dl (i / F) * ∑ d ∈ Finset.range 6, ↑d * |tc (i / F) j t d|) ∧ |∑ d ∈ Finset.range 6, tc (i / F) j t d * power i d| ≤ ∑ d ∈ Finset.range 6, |tc (i / F) j t d|
    rw [show val i j t = ∑ d ∈ Finset.range 6, tc (i / F) j t d * power i d by simp only [val, power, Finset.sum_range_succ, Finset.sum_range_zero]; /-> ⊢ tc (i / F) j t 0 + pos i ^ 1 * (tc (i / F) j t 1 + pos i ^ 1 * (tc (i / F) j t 2 + pos i ^ 1 * (tc (i / F) j t 3 + pos i ^ 1 * (tc (i / F) j t 4 + pos i ^ 1 * tc (i / F) j t 5)))) = 0 + tc (i / F) j t 0 * pos i ^ 0 + tc (i / F) j t 1 * pos i ^ 1 + tc (i / F) j t 2 * pos i ^ 2 + tc (i / F) j t 3 * pos i ^ 3 + tc (i / F) j t 4 * pos i ^ 4 + tc (i / F) j t 5 * pos i ^ 5 -/ ring]
    --> ⊢ Aff δ (kn j t d) (∑ d ∈ Finset.range 6, tc (i / F) j t d * power i d) (Numerics.slope (i / F) j t) (rad (i / F) j t) ∧ |∑ d ∈ Finset.range 6, tc (i / F) j t d * power i d| ≤ big (i / F) j t
    refine ⟨this.1.trans_eq (congrArg₂ _ (congrArg₂ _ (Finset.sum_congr rfl fun k hk => ?_) rfl) rfl), this.2⟩
    --> k : ℕ;  hk : k ∈ Finset.range (size t)
    --> ⊢ |coef j t k| * rest (ex t k) (i / F) = |co j t k| * tb (i / F) t 6 k
    simp [co, tb, Finset.mem_range.1 hk]
  have k' (t) : |kn j t d| ≤ big (i / F) j t + rad (i / F) j t := by
    linarith [(k t).1.ball δ1, (k t).2, abs_sub_abs_le_abs_sub (kn j t d) (val i j t)]
  obtain ⟨e0, e1, e2, e3, e4⟩ := kn_eq j d
  --> e0 : kn j 0 d = cq j d;  e1 : kn j 1 d = (gam (j + 1) d + gam j d) / 2
  --> e2 : kn j 2 d = gam (j + 1) d - gam j d;  e3 : kn j 3 d = (lk (j + 1) d + lk j d) / 2
  --> e4 : kn j 4 d = lk (j + 1) d - lk j d
  intro t ht
  --> t : ℝ;  ht : t ∈ Icc 0 1  ⊢ (long)
  have lp {a b c σ r s : ℝ} (h : Aff δ ((b + a) / 2) c σ r) (h' : |b - a| ≤ s) : Aff δ (lerp a b t) c σ (r + s / 2) := by
    rw [Aff, sub_sub] at *; /-> h : |(b + a) / 2 - (c + σ * δ)| ≤ r - |σ|  ⊢ |lerp a b t - (c + σ * δ)| ≤ r + s / 2 - |σ| -/ linarith [ball_lerp ht h h']
  have h0 := (k 0).1; have h1 := lp (e1 ▸ (k 1).1) (e2 ▸ k' 2); have h3 := lp (e3 ▸ (k 3).1) (e4 ▸ k' 4)
  --> h0 : Aff δ (kn j 0 d) (val i j 0) (Numerics.slope (i / F) j 0) (rad (i / F) j 0)
  --> h1 : Aff δ (lerp (gam j d) (gam (j + 1) d) t) (val i j 1) (Numerics.slope (i / F) j 1) (rad (i / F) j 1 + (big (i / F) j 2 + rad (i / F) j 2) / 2)
  --> h3 : Aff δ (lerp (lk j d) (lk (j + 1) d) t) (val i j 3) (Numerics.slope (i / F) j 3) (rad (i / F) j 3 + (big (i / F) j 4 + rad (i / F) j 4) / 2)
  --> ⊢ (long)
  have h2 : Aff δ (exp (lerp (gam j d) (gam (j + 1) d) t - val i j 1)) 1 (Numerics.slope (i / F) j 1) (re (i / F) j) := by
    have := exp_two (h1.ball δ1)
    --> this : |rexp (lerp (gam j d) (gam (j + 1) d) t - val i j 1) - 1 - (lerp (gam j d) (gam (j + 1) d) t - val i j 1)| ≤ rexp (rad (i / F) j 1 + (big (i / F) j 2 + rad (i / F) j 2) / 2) - 1 - (rad (i / F) j 1 + (big (i / F) j 2 + rad (i / F) j 2) / 2)
    unfold Aff at h1 ⊢; rw [re]
    --> h1 : |lerp (gam j d) (gam (j + 1) d) t - val i j 1 - Numerics.slope (i / F) j 1 * δ| ≤ rad (i / F) j 1 + … - |Numerics.slope (i / F) j 1|
    --> ⊢ |rexp … - 1 - Numerics.slope (i / F) j 1 * δ| ≤ rexp (rad (i / F) j 1 + (big (i / F) j 2 + rad (i / F) j 2) / 2) - 1 - |Numerics.slope (i / F) j 1|
    exact (abs_sub_le _ (lerp (gam j d) (gam (j + 1) d) t - val i j 1) _).trans (by linarith)
  rw [e0] at h0
  --> h0 : Aff δ (cq j d) (val i j 0) (Numerics.slope (i / F) j 0) (rad (i / F) j 0)  ⊢ (long)
  refine ⟨_, δ, by rw [← exp_add, sub_add_cancel], δ1, h2.ball δ1, ?_⟩
  generalize exp (_ - _) = R at *
  --> R : ℝ;  h2 : Aff δ R 1 (Numerics.slope (i / F) j 1) (re (i / F) j)  ⊢ (long)
  have r0 := (abs_nonneg _).trans (h2.ball δ1)
  --> r0 : 0 ≤ re (i / F) j  ⊢ (long)
  have h4 : |cq j d * R - val i j 0| ≤ rc (i / F) j := by
    have := ball_mul (h0.ball δ1) (h2.ball δ1)
    --> this : |cq j d * R - val i j 0 * 1| ≤ |val i j 0| * re (i / F) j + rad (i / F) j 0 * (|1| + re (i / F) j)
    grw [(k 0).2, mul_one, abs_one] at this; rw [rc]; /-> this : |cq j d * R - val i j 0| ≤ big (i / F) j 0 * re (i / F) j + rad (i / F) j 0 * (1 + re (i / F) j)  ⊢ |cq j d * R - val i j 0| ≤ rad (i / F) j 0 * (1 + re (i / F) j) + big (i / F) j 0 * re (i / F) j -/ linarith
  have h5 := aff_mul h0 h2 (h0.ball δ1) (h2.ball δ1) (k 0).2 abs_one.le
  --> h5 : |cq j d * R - val i j 0 * 1 - (val i j 0 * Numerics.slope (i / F) j 1 + 1 * Numerics.slope (i / F) j 0) * δ| ≤ big (i / F) j 0 * (re (i / F) j - |Numerics.slope (i / F) j 1|) + rad (i / F) j 0 * re (i / F) j + 1 * (rad (i / F) j 0 - |Numerics.slope (i / F) j 0|)
  --> ⊢ (long)
  simp only [mul_one, one_mul] at h5
  --> h5 : |cq j d * R - val i j 0 - (… + Numerics.slope (i / F) j 0) * δ| ≤ … + …  ⊢ (long)
  exact ⟨h0.ball δ1, h3.ball δ1, e4 ▸ (k 4).1, e4 ▸ k' 4, aff_mul h5 h3 h4 (h3.ball δ1) (k 0).2 (k 3).2⟩

lemma cond_of {E D C g Δ L ν c κ : ℝ} (hE : 0 < E) (ν0 : 0 < ν) (h1 : c ≤ κ) (h2 : c ≤ 2 * κ)
    (h : ∀ p ∈ Icc ν (1 + L), ∀ q ∈ Icc ν (1 - L), ((c - 2 * κ) * E * (1 / p) + (κ * E + (C * E * L / 2 - g * Δ))) * (1 / q) +
      (κ * E - (C * E * L / 2 - g * Δ)) * (1 / p) + C * E ≤ D) : Cond (D / E - C) (2 * g * Δ / E - C * L) L ν c κ := by
  refine ⟨h1, h2, fun p hp q hq => ?_⟩
  --> p : ℝ;  hp : p ∈ Icc ν (1 + L);  q : ℝ;  hq : q ∈ Icc ν (1 - L)
  --> ⊢ c ≤ (D / E - C) * (p * q) + (2 * g * Δ / E - C * L) * ((p - q) / 2) + κ * (2 - p - q)
  have p0 := ν0.trans_le hp.1; have q0 := ν0.trans_le hq.1
  --> p0 : 0 < p;  q0 : 0 < q
  grw [← h p hp q hq]; apply le_of_eq; field_simp; /-> ⊢ c * 2 * E = 2 * (c - 2 * κ) * E + p * (2 * κ * E + (E * C * L - 2 * g * Δ)) + q * (2 * κ * E - (E * C * L - 2 * g * Δ)) + 2 * E * p * C * q - 2 * E * p * C * q + (2 * g * Δ - E * C * L) * (p - q) + 2 * κ * E * (2 - p - q) -/ ring
lemma le_edge {u a b x : ℝ} (h : x ∈ Icc a b) : u * x ≤ Numerics.edge u a b := by
  unfold Numerics.edge
  --> ⊢ u * x ≤ (u * (b + a) + |u * (b - a)|) / 2
  rcases le_total 0 u with g | g <;> nlinarith [h.1, h.2, le_abs_self (u * (b - a)), neg_abs_le (u * (b - a))]
lemma le_need {u0 u1 u2 a b c x y : ℝ} (hx : x ∈ Icc a c) (hy : y ∈ Icc b c) : (u0 * x + u1) * y + u2 * x ≤ need u0 u1 u2 a b c := by
  rw [need, le_max_iff]
  --> ⊢ (u0 * x + u1) * y + u2 * x ≤ Numerics.edge (u0 * a + u1) b c + u2 * a ∨ (u0 * x + u1) * y + u2 * x ≤ Numerics.edge (u0 * c + u1) b c + u2 * c
  refine (le_total (u0 * y + u2) 0).imp (fun g => ?_) fun g => ?_ <;> grw [← le_edge hy] <;> nlinarith [hx.1, hx.2]

def low (s i j : ℕ) : ℝ := exp (val i j 1) * cap s i j
def sn (s : Bool) : ℕ := if s then 0 else 1
def stp (s i j : ℕ) (g : ℝ) : ℝ := if s = 0 then equal i j g else opposite i j g
lemma ite_pos' {p : Prop} [Decidable p] {a : ℝ} (h : 0 < if p then a else -1) : p := by
  by_contra g; rw [if_neg g] at h; /-> h : 0 < -1;  g : ¬p  ⊢ False -/ linarith
lemma stp_pos {s i j g} (h : 0 < stp (sn s) i j g) : 0 < min g (low (sn s) i j) := by
  cases s
  --> h : 0 < stp (sn false) i j g  ⊢ 0 < min g (low (sn false) i j)
  exacts [(ite_pos' (show 0 < opposite i j g from h)).1, (ite_pos' (show 0 < equal i j g from h)).1]

set_option maxHeartbeats 1000000 in
lemma stp_ok {i j : ℕ} {γ γ' C L L' g : ℝ} (e : Enc i j γ γ' C L L') (n0 : 0 < nu j) (n1 : 0 < nu (j + 1))
    (σ0 : 0 ≤ refund j) (s : Bool) (h : 0 < stp (sn s) i j g) :
    StepOK γ γ' (min g (low (sn s) i j)) (stp (sn s) i j g) (γ' - γ - C - back (sn s) i j) C (if s then L else 0)
      (if s then L' else 0) (nu j) (nu (j + 1)) (cee (sn s) j i) (kap (sn s) j i) (psi (sn s) j i) := by
  intro t ht
  --> t : ℝ;  ht : t ∈ Icc 0 1  ⊢ (long)
  obtain ⟨R, δ, hR, δ1, e1, e2, e3, e4, e5, e6⟩ := e t ht
  --> R δ : ℝ;  hR : rexp (lerp γ γ' t) = R * rexp (val i j 1);  δ1 : |δ| ≤ 1;  e1 : |R - 1| ≤ re (i / F) j
  --> e2 : |C - val i j 0| ≤ rad (i / F) j 0;  e3 : |lerp L L' t - val i j 3| ≤ rl (i / F) j
  --> e4 : |L' - L - val i j 4 - Numerics.slope (i / F) j 4 * δ| ≤ rd (i / F) j
  --> e5 : |L' - L| ≤ top (i / F) j
  --> e6 : |C * R * lerp L L' t - val i j 0 * val i j 3 - (val i j 0 * Numerics.slope (i / F) j 3 + val i j 3 * (val i j 0 * Numerics.slope (i / F) j 1 + Numerics.slope (i / F) j 0)) * δ| ≤ rh (i / F) j
  --> ⊢ (long)
  have E0 := exp_pos (lerp γ γ' t); have V0 := exp_pos (val i j 1)
  --> E0 : 0 < rexp (lerp γ γ' t);  V0 : 0 < rexp (val i j 1)  ⊢ (long)
  generalize exp (lerp γ γ' t) = E at *
  --> E : ℝ;  hR : E = R * rexp (val i j 1);  E0 : 0 < E  ⊢ (long)
  have lE : exp (val i j 1) * (1 - re (i / F) j) ≤ E := by linear_combination exp (val i j 1) * (abs_le.1 e1).1 - hR
  have lE' (s) : low s i j ≤ E * exp (-psi s j i) := by grw [← lE, low, cap, mul_assoc]
  have kE (k : ℝ) : k * E ≤ (k + |k| * re (i / F) j) * exp (val i j 1) := by
    linear_combination exp (val i j 1) * (abs_le.1 (ball_mul (show |k - k| ≤ 0 by simp) e1)).2 + k * hR
  have b0 (s) : 0 ≤ back s i j := by unfold back psi; /-> ⊢ 0 ≤ refund j * if j ≥ J2 then 0 else |ps s (i / F) (j / JP) + part (i % F) * (ps s (i / F + 1) (j / JP) - ps s (i / F) (j / JP))| -/ positivity
  have nm : min (nu j) (nu (j + 1)) ≤ lerp (nu j) (nu (j + 1)) t := le_lerp ht (by simp) (by simp)
  have ν0 := (lt_min n0 n1).trans_le nm
  --> ν0 : 0 < lerp (nu j) (nu (j + 1)) t  ⊢ (long)
  have el (s) : exp (val i j 1) * cap s i j = low s i j := rfl
  have M {a b r s : ℝ} (h : |a| ≤ r) (h' : |b| ≤ s) : -(r * s) ≤ a * b ∧ a * b ≤ r * s := abs_le.1 (norm_mul_le_of_le (a₁ := a) h h')
  have near {g0 D l r : ℝ} (gl : g0 ≤ l) (c1 : |D| ≤ r) : |lerp g0 (min (g0 - D) l) t - g0| ≤ r := by
    rw [abs_le] at c1 ⊢
    --> c1 : -r ≤ D ∧ D ≤ r  ⊢ -r ≤ lerp g0 (min (g0 - D) l) t - g0 ∧ lerp g0 (min (g0 - D) l) t - g0 ≤ r
    exact ⟨le_sub_iff_add_le.2 (le_lerp ht (by linarith) (le_min (by linarith) (by linarith))),
      sub_le_iff_le_add.2 (lerp_le ht (by linarith) (min_le_of_left_le (by linarith)))⟩
  have CE {s G g0} (gt : |G - g0| ≤ move s (i / F) j) :
      C * E - G * (C + back s i j) ≤ direct s i j (val i j 0) (exp (val i j 1)) g0 := by
    have k := M e1 (abs_of_pos V0).le; have k' := abs_le.1 gt
    --> k : -(re (i / F) j * rexp (val i j 1)) ≤ (R - 1) * rexp (val i j 1) ∧ (R - 1) * rexp (val i j 1) ≤ re (i / F) j * rexp (val i j 1)
    --> k' : -move s (i / F) j ≤ G - g0 ∧ G - g0 ≤ move s (i / F) j
    have := (abs_le.1 (ball_mul e2 (y := E - G) (b := exp (val i j 1) - g0) (s := re (i / F) j * exp (val i j 1) + move s (i / F) j)
      (abs_le.2 ⟨by linarith, by linarith⟩))).2
    --> this : C * (E - G) - val i j 0 * (rexp (val i j 1) - g0) ≤ |val i j 0| * (re (i / F) j * rexp (val i j 1) + move s (i / F) j) + rad (i / F) j 0 * (|rexp (val i j 1) - g0| + (re (i / F) j * rexp (val i j 1) + move s (i / F) j))
    simp only [direct]; /-> ⊢ C * E - G * (C + back s i j) ≤ val i j 0 * (rexp (val i j 1) - g0) + |val i j 0| * (re (i / F) j * rexp (val i j 1) + move s (i / F) j) + rad (i / F) j 0 * (|rexp (val i j 1) - g0| + (re (i / F) j * rexp (val i j 1) + move s (i / F) j)) + back s i j * (move s (i / F) j - g0) -/ linarith only [this, M (abs_of_nonneg (b0 s)).le gt]
  rw [sub_sub _ C, sub_sub_cancel]
  cases s
  --> h : 0 < stp (sn false) i j g  ⊢ (long)
  · change 0 < opposite i j g at h
    have c := ite_pos' h
    --> c : 0 < min g (rexp (val i j 1) * cap 1 i j) ∧ |(cee 1 j i + |cee 1 j i| * re (i / F) j) * rexp (val i j 1) + direct 1 i j (val i j 0) (rexp (val i j 1)) (min g (rexp (val i j 1) * cap 1 i j))| ≤ move 1 (i / F) j ∧ cee 1 j i ≤ kap 1 j i ∧ cee 1 j i ≤ 2 * kap 1 j i
    --> ⊢ (long)
    rw [show stp (sn false) i j g = _ from if_pos c, show sn false = 1 from rfl]
    simp only [el] at c ⊢
    --> c : 0 < min g (low 1 i j) ∧ |… + direct 1 i j (val i j 0) (rexp (val i j 1)) (min g (low 1 i j))| ≤ move 1 (i / F) j ∧ …
    --> ⊢ (long)
    refine ⟨(lerp_le ht (by simp) (by simp)).trans (lE' 1), c.2.2.1, c.2.2.2, fun p hp q hq => ?_⟩
    --> p : ℝ
    --> hp : p ∈ Icc (lerp (nu j) (nu (j + 1)) t) (1 + lerp (if false = true then L else 0) (if false = true then L' else 0) t)
    --> q : ℝ
    --> hq : q ∈ Icc (lerp (nu j) (nu (j + 1)) t) (1 - lerp (if false = true then L else 0) (if false = true then L' else 0) t)
    --> ⊢ (long)
    have p0 := (ν0.trans_le hp.1).le; have q0 := (ν0.trans_le hq.1).le
    --> p0 : 0 ≤ p;  q0 : 0 ≤ q  ⊢ (long)
    have p1 : 0 ≤ 1 - p := by simpa [lerp] using hp.2
    have q1 : 0 ≤ 1 - q := by simpa [lerp] using hq.2
    have gl := min_le_right g (low 1 i j)
    --> gl : min g (low 1 i j) ≤ low 1 i j  ⊢ (long)
    generalize min g (low 1 i j) = g0 at *
    --> g0 : ℝ;  c : 0 < g0 ∧ |… + direct 1 i j (val i j 0) (rexp (val i j 1)) g0| ≤ move 1 (i / F) j ∧ …
    --> gl : g0 ≤ low 1 i j  ⊢ (long)
    generalize hD : _ + direct _ _ _ _ _ _ = D at c ⊢
    --> D : ℝ
    --> hD : (cee 1 j i + |cee 1 j i| * re (i / F) j) * rexp (val i j 1) + direct 1 i j (val i j 0) (rexp (val i j 1)) g0 = D
    --> c : 0 < g0 ∧ |D| ≤ move 1 (i / F) j ∧ cee 1 j i ≤ kap 1 j i ∧ cee 1 j i ≤ 2 * kap 1 j i
    --> ⊢ cee 1 j i ≤ ((lerp g0 (min (g0 - D) (low 1 i j)) t * (C + back 1 i j) + (g0 - min (g0 - D) (low 1 i j))) / E - C) * (p * q) + (2 * lerp g0 (min (g0 - D) (low 1 i j)) t * ((if false = true then L' else 0) - if false = true then L else 0) / E - C * lerp (if false = true then L else 0) (if false = true then L' else 0) t) * ((p - q) / 2) + kap 1 j i * (2 - p - q)
    generalize ha : (_ + _) / E - C = a
    --> a : ℝ
    --> ha : (lerp g0 (min (g0 - D) (low 1 i j)) t * (C + back 1 i j) + (g0 - min (g0 - D) (low 1 i j))) / E - C = a
    --> ⊢ cee 1 j i ≤ a * (p * q) + … + kap 1 j i * (2 - p - q)
    have a1 : 0 ≤ a - cee 1 j i := by
      rw [← ha, sub_sub, sub_nonneg, le_div_iff₀ E0]
      --> ⊢ (C + cee 1 j i) * E ≤ lerp g0 (min (g0 - D) (low 1 i j)) t * (C + back 1 i j) + (g0 - min (g0 - D) (low 1 i j))
      linarith [kE (cee 1 j i), CE (near gl c.2.1), min_le_left (g0 - D) (low 1 i j)]
    simp only [Bool.false_eq_true, if_false, lerp, sub_self, mul_zero, zero_div, add_zero, zero_mul]
    --> ⊢ cee 1 j i ≤ a * (p * q) + kap 1 j i * (2 - p - q)
    linear_combination mul_nonneg (mul_nonneg p0 q0) a1 + mul_nonneg (mul_nonneg p1 q1) (sub_nonneg.2 c.2.2.2) +
      mul_nonneg (add_nonneg (mul_nonneg p0 q1) (mul_nonneg p1 q0)) (sub_nonneg.2 c.2.2.1)
  --> h : 0 < stp (sn true) i j g  ⊢ (long)
  change 0 < equal i j g at h
  have c := ite_pos' h
  rw [show stp (sn true) i j g = _ from if_pos c, show sn true = 0 from rfl]
  simp only [if_true, el] at c ⊢
  refine ⟨(lerp_le ht (by simp) (by simp)).trans (lE' 0), cond_of E0 ν0 c.2.2.1 c.2.2.2 fun p hp q hq => ?_⟩
  --> p : ℝ;  hp : p ∈ Icc (lerp (nu j) (nu (j + 1)) t) (1 + lerp L L' t);  q : ℝ
  --> hq : q ∈ Icc (lerp (nu j) (nu (j + 1)) t) (1 - lerp L L' t)  ⊢ (long)
  clear h
  have gl := min_le_right g (low 0 i j)
  --> gl : min g (low 0 i j) ≤ low 0 i j  ⊢ (long)
  generalize min g (low 0 i j) = g0 at *
  --> g0 : ℝ;  gl : g0 ≤ low 0 i j  ⊢ (long)
  obtain ⟨c0, c1, -, c2⟩ := c
  --> c0 : 0 < g0;  c2 : cee 0 j i ≤ 2 * kap 0 j i  ⊢ (long)
  generalize val i j 0 * Numerics.slope (i / F) j 3 + _ = S at *
  --> S : ℝ;  e6 : |C * R * lerp L L' t - val i j 0 * val i j 3 - S * δ| ≤ rh (i / F) j  ⊢ (long)
  generalize hD : need _ _ _ _ _ _ + _ = D at *
  --> D : ℝ;  c1 : |D| ≤ move 0 (i / F) j
  --> ⊢ ((cee 0 j i - 2 * kap 0 j i) * E * (1 / p) + (kap 0 j i * E + (C * E * lerp L L' t / 2 - lerp g0 (min (g0 - D) (low 0 i j)) t * (L' - L)))) * (1 / q) + (kap 0 j i * E - (C * E * lerp L L' t / 2 - lerp g0 (min (g0 - D) (low 0 i j)) t * (L' - L))) * (1 / p) + C * E ≤ lerp g0 (min (g0 - D) (low 0 i j)) t * (C + back 0 i j) + (g0 - min (g0 - D) (low 0 i j))
  have gt := near gl c1
  --> gt : |lerp g0 (min (g0 - D) (low 0 i j)) t - g0| ≤ move 0 (i / F) j
  generalize lerp g0 _ t = G at *
  --> G : ℝ;  gt : |G - g0| ≤ move 0 (i / F) j
  --> ⊢ (… + (kap 0 j i * E + (C * E * lerp L L' t / 2 - G * (L' - L)))) * (1 / q) + (kap 0 j i * E - (C * E * lerp L L' t / 2 - G * (L' - L))) * (1 / p) + C * E ≤ G * (C + back 0 i j) + (g0 - min (g0 - D) (low 0 i j))
  have p0 := ν0.trans_le hp.1; have q0 := ν0.trans_le hq.1
  --> p0 : 0 < p;  q0 : 0 < q
  have b1 := M (abs_of_pos V0).le e6; have b2 := M (abs_of_pos c0).le e4; have b3 := M gt e5
  --> b1 : -(rexp (val i j 1) * rh (i / F) j) ≤ rexp (val i j 1) * (C * R * lerp L L' t - val i j 0 * val i j 3 - S * δ) ∧ rexp (val i j 1) * (C * R * lerp L L' t - val i j 0 * val i j 3 - S * δ) ≤ rexp (val i j 1) * rh (i / F) j
  --> b2 : -(g0 * rd (i / F) j) ≤ g0 * (L' - L - val i j 4 - Numerics.slope (i / F) j 4 * δ) ∧ g0 * (L' - L - val i j 4 - Numerics.slope (i / F) j 4 * δ) ≤ g0 * rd (i / F) j
  --> b3 : -(move 0 (i / F) j * top (i / F) j) ≤ (G - g0) * (L' - L) ∧ (G - g0) * (L' - L) ≤ move 0 (i / F) j * top (i / F) j
  have b4 := M (le_refl |S * exp (val i j 1) / 2 - g0 * Numerics.slope (i / F) j 4|) δ1
  --> b4 : -(|S * rexp (val i j 1) / 2 - g0 * Numerics.slope (i / F) j 4| * 1) ≤ (S * rexp (val i j 1) / 2 - g0 * Numerics.slope (i / F) j 4) * δ ∧ (S * rexp (val i j 1) / 2 - g0 * Numerics.slope (i / F) j 4) * δ ≤ |S * rexp (val i j 1) / 2 - g0 * Numerics.slope (i / F) j 4| * 1
  replace kE := kE (kap 0 j i)
  --> kE : kap 0 j i * E ≤ (kap 0 j i + |kap 0 j i| * re (i / F) j) * rexp (val i j 1)
  rw [abs_le] at e3
  --> e3 : -rl (i / F) j ≤ lerp L L' t - val i j 3 ∧ lerp L L' t - val i j 3 ≤ rl (i / F) j
  refine le_trans (b := D + G * (C + back 0 i j)) ?_ (by linarith [min_le_left (g0 - D) (low 0 i j)])
  --> ⊢ … ≤ D + G * (C + back 0 i j)
  rw [← hD, add_assoc (need _ _ _ _ _ _)]
  refine add_le_add (le_trans ?_ (le_need (x := 1 / p) (y := 1 / q)
    ⟨one_div_le_one_div_of_le p0 (by linarith [hp.2]), one_div_le_one_div_of_le (lt_min n0 n1) (nm.trans hp.1)⟩
    ⟨one_div_le_one_div_of_le q0 (by linarith [hq.2]), one_div_le_one_div_of_le (lt_min n0 n1) (nm.trans hq.1)⟩)) (by linarith only [CE gt])
  subst hR
  --> E0 : 0 < R * rexp (val i j 1);  lE : rexp (val i j 1) * (1 - re (i / F) j) ≤ R * rexp (val i j 1)
  --> lE' : ∀ (s : ℕ), low s i j ≤ R * rexp (val i j 1) * rexp (-psi s j i)
  --> CE : ∀ {s : ℕ} {G g0 : ℝ}, |G - g0| ≤ move s (i / F) j → C * (R * rexp (val i j 1)) - G * (C + back s i j) ≤ …
  --> kE : kap 0 j i * (R * rexp (val i j 1)) ≤ (kap 0 j i + |kap 0 j i| * re (i / F) j) * rexp (val i j 1)
  --> ⊢ (long)
  exact add_le_add (mul_le_mul_of_nonneg_right (add_le_add (mul_le_mul_of_nonneg_right
    (mul_le_mul_of_nonpos_left lE (sub_nonpos.2 c2)) (by positivity)) (by linarith only [kE, b1, b2, b3, b4])) (by positivity))
    (mul_le_mul_of_nonneg_right (by linarith only [kE, b1, b2, b3, b4]) (by positivity))

lemma tail_ok {γ γ' A C L L' ν ν' : ℝ} (n0 : 0 < ν) (n1 : 0 < ν') (h : γ ∈ Icc 0 1) (h' : γ' ∈ Icc 0 1)
    (k : |A| + 3 * |C| + 2 * (2 * |C| + |L' - L|) * (1 / min ν ν') ≤ γ' - γ) : StepOK γ γ' 1 1 A C L L' ν ν' 0 0 0 := by
  intro t ht
  --> t : ℝ;  ht : t ∈ Icc 0 1
  --> ⊢ lerp 1 1 t ≤ rexp (lerp γ γ' t) * rexp (-0) ∧ Cond ((lerp 1 1 t * (γ' - γ - A) + (1 - 1)) / rexp (lerp γ γ' t) - C) (2 * lerp 1 1 t * (L' - L) / rexp (lerp γ γ' t) - C * lerp L L' t) (lerp L L' t) (lerp ν ν' t) 0 0
  have E1 := one_le_exp (le_lerp ht h.1 h'.1)
  --> E1 : 1 ≤ rexp (lerp γ γ' t)
  have E3 := (exp_le_exp.2 (lerp_le ht h.2 h'.2)).trans exp_one_lt_three.le
  --> E3 : rexp (lerp γ γ' t) ≤ 3
  have nm : min ν ν' ≤ lerp ν ν' t := le_lerp ht (by simp) (by simp)
  have m0 := lt_min n0 n1; have ν0 := m0.trans_le nm
  --> m0 : 0 < min ν ν';  ν0 : 0 < lerp ν ν' t
  rw [show lerp 1 1 t = 1 by simp [lerp]]
  --> ⊢ 1 ≤ rexp (lerp γ γ' t) * rexp (-0) ∧ Cond ((1 * (γ' - γ - A) + (1 - 1)) / rexp (lerp γ γ' t) - C) (2 * 1 * (L' - L) / rexp (lerp γ γ' t) - C * lerp L L' t) (lerp L L' t) (lerp ν ν' t) 0 0
  refine ⟨by rwa [neg_zero, exp_zero, mul_one], cond_of (exp_pos _) ν0 le_rfl (by simp) fun p hp q hq => ?_⟩
  --> p : ℝ;  hp : p ∈ Icc (lerp ν ν' t) (1 + lerp L L' t);  q : ℝ
  --> hq : q ∈ Icc (lerp ν ν' t) (1 - lerp L L' t)
  --> ⊢ ((0 - 2 * 0) * rexp (lerp γ γ' t) * (1 / p) + (0 * rexp (lerp γ γ' t) + (C * rexp (lerp γ γ' t) * lerp L L' t / 2 - 1 * (L' - L)))) * (1 / q) + (0 * rexp (lerp γ γ' t) - (C * rexp (lerp γ γ' t) * lerp L L' t / 2 - 1 * (L' - L))) * (1 / p) + C * rexp (lerp γ γ' t) ≤ 1 * (γ' - γ - A) + (1 - 1)
  have p0 := ν0.trans_le hp.1; have q0 := ν0.trans_le hq.1
  --> p0 : 0 < p;  q0 : 0 < q
  have l1 : |lerp L L' t| ≤ 1 := abs_le.2 ⟨by linarith [hp.2], by linarith [hq.2]⟩
  have b1 : |C * exp (lerp γ γ' t)| ≤ |C| * 3 := by grw [abs_mul, abs_exp, E3]
  have b2 : |C * exp (lerp γ γ' t) * lerp L L' t / 2 - (L' - L)| ≤ 2 * |C| + |L' - L| := by
    grw [abs_sub, abs_div, abs_mul, l1, b1, abs_two]; /-> ⊢ |C| * 3 * 1 / 2 + |L' - L| ≤ 2 * |C| + |L' - L| -/ linarith [abs_nonneg C]
  simp only [mul_zero, sub_self, zero_mul, zero_add, one_mul, zero_sub]
  --> ⊢ (… - (L' - L)) * (1 / q) + -(… - (L' - L)) * (1 / p) + C * rexp (lerp γ γ' t) ≤ γ' - γ - A + 0
  grw [(neg_le_abs _).trans b2, (le_abs_self _).trans b2, (le_abs_self _).trans b1,
    one_div_le_one_div_of_le m0 (nm.trans hp.1), one_div_le_one_div_of_le m0 (nm.trans hq.1)]
  --> ⊢ (2 * |C| + |L' - L|) * (1 / min ν ν') + (2 * |C| + |L' - L|) * (1 / min ν ν') + |C| * 3 ≤ γ' - γ - A + 0
  linarith [le_abs_self A]

def cellf (n : ℕ) (c : ℕ → ℝ) (d : Space) : ℝ :=
  ∑ i ∈ Finset.range n, c i * ((Metric.ball 0 (rb (i + 1))).indicator 1 d - (Metric.ball 0 (rb i)).indicator 1 d)
lemma ball_ib (r : ℝ) : IB ((Metric.ball (0 : Space) r).indicator 1) :=
  ⟨⟨measurable_one.indicator measurableSet_ball, 1, fun x => by by_cases h : ‖x‖ < r <;> simp [h]⟩,
    (integrableOn_const measure_ball_lt_top.ne).integrable_indicator measurableSet_ball⟩
lemma cellf_ib (n c) : IB (cellf n c) := .sum fun _ _ => ((ball_ib _).sub (ball_ib _)).smul _
lemma cellf_neg (n c d) : cellf n c (-d) = cellf n c d := by simp [cellf, indicator]
section
variable {n : ℕ} (h0 : rb 0 = 0) (h : ∀ i < n, rb i ≤ rb (i + 1))
lemma chain {f : ℕ → ℝ} (h : ∀ i < n, f i ≤ f (i + 1)) : ∀ i ≤ n, f 0 ≤ f i
  | 0, _ => le_rfl
  | i + 1, hi => (chain h i (by omega)).trans (h i hi)
include h0 h
lemma cellf_int (c) : ∫ d, cellf n c d = ∑ i ∈ Finset.range n, c i * shell i := by
  unfold cellf; rw [integral_finsetSum _ fun _ _ => (((ball_ib _).sub (ball_ib _)).smul _).i]
  --> ⊢ ∑ i ∈ Finset.range n, ∫ (a : Space), c i * ((Metric.ball 0 (rb (i + 1))).indicator 1 a - (Metric.ball 0 (rb i)).indicator 1 a) = ∑ i ∈ Finset.range n, c i * shell i
  refine Finset.sum_congr rfl fun i hi => ?_
  --> i : ℕ;  hi : i ∈ Finset.range n  ⊢ … = c i * shell i
  rw [Finset.mem_range] at hi
  --> hi : i < n
  rw [integral_const_mul, integral_sub (ball_ib _).i (ball_ib _).i, integral_indicator_one measurableSet_ball,
    integral_indicator_one measurableSet_ball]
  --> ⊢ c i * (volume.real (Metric.ball 0 (rb (i + 1))) - volume.real (Metric.ball 0 (rb i))) = c i * shell i
  simp only [Measure.real, EuclideanSpace.volume_ball_fin_three, ENNReal.toReal_mul, ENNReal.toReal_pow, shell]
  --> ⊢ c i * ((ENNReal.ofReal (rb (i + 1))).toReal ^ 3 * (ENNReal.ofReal (π * 4 / 3)).toReal - (ENNReal.ofReal (rb i)).toReal ^ 3 * (ENNReal.ofReal (π * 4 / 3)).toReal) = c i * (4 * π / 3 * (rb (i + 1) ^ 3 - rb i ^ 3))
  rw [ENNReal.toReal_ofReal (h0.ge.trans (chain h _ hi)), ENNReal.toReal_ofReal (h0.ge.trans (chain h _ hi.le)), ENNReal.toReal_ofReal (by positivity)]
  --> ⊢ c i * (rb i.succ ^ 3 * (π * 4 / 3) - rb i ^ 3 * (π * 4 / 3)) = c i * (4 * π / 3 * (rb (i + 1) ^ 3 - rb i ^ 3))
  ring
lemma cellf_cases (d : Space) : (‖d‖ < rb n ∧ ∃ i < n, ‖d‖ ^ 2 ∈ Icc (rb i ^ 2) (rb (i + 1) ^ 2) ∧ ∀ c, cellf n c d = c i) ∨
    rb n ≤ ‖d‖ ∧ ∀ c, cellf n c d = 0 := by
  induction n with
  --> h : ∀ i < 0, rb i ≤ rb (i + 1)
  --> ⊢ (‖d‖ < rb 0 ∧ ∃ i < 0, … ∧ ∀ (c : ℕ → ℝ), cellf 0 c d = c i) ∨ rb 0 ≤ ‖d‖ ∧ ∀ (c : ℕ → ℝ), cellf 0 c d = 0
  | zero => simp [h0, cellf]
  | succ n ih =>
    --> ih : (∀ i < n, rb i ≤ rb (i + 1)) → (‖d‖ < rb n ∧ ∃ i < n, ‖d‖ ^ 2 ∈ Icc (rb i ^ 2) (rb (i + 1) ^ 2) ∧ ∀ (c : ℕ → ℝ), cellf n c d = c i) ∨ rb n ≤ ‖d‖ ∧ ∀ (c : ℕ → ℝ), cellf n c d = 0
    --> h : ∀ i < n + 1, rb i ≤ rb (i + 1)
    --> ⊢ (‖d‖ < rb (n + 1) ∧ ∃ i < n + 1, … ∧ ∀ (c : ℕ → ℝ), cellf (n + 1) c d = c i) ∨ rb (n + 1) ≤ ‖d‖ ∧ ∀ (c : ℕ → ℝ), cellf (n + 1) c d = 0
    have l := h n (by omega); have r0 := h0 ▸ chain h n (by omega)
    --> l : rb n ≤ rb (n + 1);  r0 : 0 ≤ rb n
    simp only [cellf, Finset.sum_range_succ] at ih ⊢
    --> ih : (∀ i < n, rb i ≤ rb (i + 1)) → (‖d‖ < rb n ∧ ∃ i < n, … ∧ ∀ (c : ℕ → ℝ), ∑ i ∈ Finset.range n, c i * ((Metric.ball 0 (rb (i + 1))).indicator 1 d - (Metric.ball 0 (rb i)).indicator 1 d) = c i) ∨ rb n ≤ ‖d‖ ∧ ∀ (c : ℕ → ℝ), ∑ i ∈ Finset.range n, c i * ((Metric.ball 0 (rb (i + 1))).indicator 1 d - (Metric.ball 0 (rb i)).indicator 1 d) = 0
    --> ⊢ (long)
    rcases ih fun i hi => h i (by omega) with ⟨a, i, hi, b, c⟩ | ⟨a, c⟩
    --> a : ‖d‖ < rb n;  i : ℕ;  hi : i < n;  b : ‖d‖ ^ 2 ∈ Icc (rb i ^ 2) (rb (i + 1) ^ 2)
    --> c : ∀ (c : ℕ → ℝ), ∑ i ∈ Finset.range n, c i * ((Metric.ball 0 (rb (i + 1))).indicator 1 d - (Metric.ball 0 (rb i)).indicator 1 d) = c i
    --> ⊢ (long)
    · exact .inl ⟨a.trans_le l, i, by omega, b, by simp [c, a, a.trans_le l]⟩
    --> a : rb n ≤ ‖d‖
    --> c : ∀ (c : ℕ → ℝ), ∑ i ∈ Finset.range n, c i * ((Metric.ball 0 (rb (i + 1))).indicator 1 d - (Metric.ball 0 (rb i)).indicator 1 d) = 0
    --> ⊢ (long)
    rcases lt_or_ge ‖d‖ (rb (n + 1)) with b | b
    --> b : ‖d‖ < rb (n + 1)  ⊢ (long)
    · exact .inl ⟨b, n, by omega, ⟨by gcongr, by gcongr⟩, by simp [c, a, b]⟩
    --> b : rb (n + 1) ≤ ‖d‖  ⊢ (long)
    · exact .inr ⟨b, by simp [c, a, b]⟩
end

def gg (s i : ℕ) : ℕ → ℝ | 0 => 1 | j + 1 => stp s i j (gg s i j)
lemma run_eq (s i d j) : run s i d j (gg s i (j * 2 ^ d)) = gg s i ((j + 1) * 2 ^ d) := by
  induction d generalizing j with
  --> ⊢ run s i 0 j (gg s i (j * 2 ^ 0)) = gg s i ((j + 1) * 2 ^ 0)
  | zero => rw [run]; /-> ⊢ (if 0 = 0 then if s = 0 then equal i j (gg s i (j * 2 ^ 0)) else opposite i j (gg s i (j * 2 ^ 0)) else run s i (0 - 1) (2 * j + 1) (run s i (0 - 1) (2 * j) (gg s i (j * 2 ^ 0)))) = gg s i ((j + 1) * 2 ^ 0) -/ simp [gg, stp]
  | succ d ih =>
    --> ih : ∀ (j : ℕ), run s i d j (gg s i (j * 2 ^ d)) = gg s i ((j + 1) * 2 ^ d)
    --> ⊢ run s i (d + 1) j (gg s i (j * 2 ^ (d + 1))) = gg s i ((j + 1) * 2 ^ (d + 1))
    rw [run, if_neg (by omega), Nat.add_sub_cancel, show j * 2 ^ (d + 1) = 2 * j * 2 ^ d by ring, ih, ih]; /-> ⊢ gg s i ((2 * j + 1 + 1) * 2 ^ d) = gg s i ((j + 1) * 2 ^ (d + 1)) -/ ring_nf

def tl (d : Space) : ℝ := WW 0 * gs (ew 0) d
def gamma (j : ℕ) (d : Space) : ℝ := if ‖d‖ < rb NF then gam j d else j / J * tl d
def pot (j : ℕ) (s : Bool) (d : Space) : ℝ := gamma j d - cellf NF (fun i => log (gg (sn s) i j)) d

lemma riemann (r0 : rb 0 = 0) (hr : ∀ i < NF, rb i ≤ rb (i + 1)) (p0 : 0 < peak) (u0 : 0 < Numerics.unit) (e0 : 0 < el 0) :
    ∫ d, log (1 + peak * gs (π ^ 2 / el 0) d) ≤ Numerics.unit ^ 3 * (∑ i ∈ Finset.range NF,
      log (1 + peak * exp (-(width * rb i ^ 2))) * shell i + peak * exp (-(width / 2 * X)) * gi (width / 2)) := by
  have w0 : 0 < width := by unfold width; /-> ⊢ 0 < π ^ 2 / el 0 * Numerics.unit ^ 2 -/ positivity
  have := Measure.integral_comp_smul_of_nonneg volume (fun d => log (1 + peak * gs (π ^ 2 / el 0) d)) Numerics.unit (hR := u0.le)
  --> this : ∫ (x : Space), log (1 + peak * gs (π ^ 2 / el 0) (Numerics.unit • x)) = (Numerics.unit ^ Module.finrank ℝ Space)⁻¹ • ∫ (x : Space), log (1 + peak * gs (π ^ 2 / el 0) x)
  have e (d : Space) : gs (π ^ 2 / el 0) (Numerics.unit • d) = gs width d := by simp [gs, width, norm_smul, mul_pow, mul_assoc]
  simp only [finrank_euclideanSpace_fin, smul_eq_mul, e] at this
  --> this : ∫ (x : Space), log (1 + peak * gs width x) = (Numerics.unit ^ 3)⁻¹ * …
  rw [← inv_mul_le_iff₀ (by positivity), ← this, ← cellf_int r0 hr, ← gs_int (half_pos w0), ← integral_const_mul,
    ← integral_add (cellf_ib _ _).i ((gs_ib (half_pos w0)).smul _).i]
  --> ⊢ ∫ (x : Space), log (1 + peak * gs width x) ≤ ∫ (a : Space), cellf NF (fun i => …) a + peak * rexp (-(width / 2 * X)) * gs (width / 2) a
  refine integral_mono_of_nonneg (ae_of_all _ fun d => log_nonneg (le_add_of_nonneg_right (by unfold gs; /-> d : Space  ⊢ 0 ≤ peak * rexp (-(width * ‖d‖ ^ 2)) -/ positivity)))
    ((cellf_ib _ _).add ((gs_ib (half_pos w0)).smul _)).i (ae_of_all _ fun d => ?_)
  --> d : Space  ⊢ (fun x => log (1 + peak * gs width x)) d ≤ (fun a => …) d
  rcases cellf_cases r0 hr d with ⟨-, i, -, b, c⟩ | ⟨a, c⟩ <;> simp only [c, gs]
  --> i : ℕ;  b : ‖d‖ ^ 2 ∈ Icc (rb i ^ 2) (rb (i + 1) ^ 2);  c : ∀ (c : ℕ → ℝ), cellf NF c d = c i
  --> ⊢ log (1 + peak * rexp (-(width * ‖d‖ ^ 2))) ≤ … + peak * rexp (-(width / 2 * X)) * rexp (-(width / 2 * ‖d‖ ^ 2))
  · refine le_add_of_le_of_nonneg ?_ (by positivity); /-> ⊢ log (1 + peak * rexp (-(width * ‖d‖ ^ 2))) ≤ log (1 + peak * rexp (-(width * rb i ^ 2))) -/ grw [← b.1]
  --> a : rb NF ≤ ‖d‖;  c : ∀ (c : ℕ → ℝ), cellf NF c d = 0
  --> ⊢ log (1 + peak * rexp (-(width * ‖d‖ ^ 2))) ≤ 0 + peak * rexp (-(width / 2 * X)) * rexp (-(width / 2 * ‖d‖ ^ 2))
  have hX : X ≤ ‖d‖ ^ 2 := pow_le_pow_left₀ (r0 ▸ chain hr _ le_rfl) a 2
  grw [log_le_sub_one_of_pos (by positivity), hX, mul_assoc, ← exp_add]; apply le_of_eq; /-> ⊢ 1 + peak * rexp (-(width * ‖d‖ ^ 2)) - 1 = 0 + peak * rexp (-(width / 2 * ‖d‖ ^ 2) + -(width / 2 * ‖d‖ ^ 2)) -/ ring_nf

lemma lk_ok (hl : ∀ a < ml, 0 < al a) {j : ℕ} (h : 0 < nu j) : KOK (lk j) (nu j) := by
  refine ⟨?_, (mx_ib _ (pair_pos hl hl)).b, h, by simp [lk, mx_zero, nu]⟩
  --> ⊢ PD fun x y => lk j (x - y)
  have e (x y) : lk j (x - y) = ∑ r ∈ Finset.range rank, inner ℝ ((mx_ib (lc (j * vary) r) hl).vec x) ((mx_ib (lc (j * vary) r) hl).vec y) := by
    simp only [IB.inner, mx_conv _ _ hl hl]; simp only [lk, mx, LL, Finset.sum_mul]; rw [Finset.sum_comm]; rfl
  simp only [e]
  --> ⊢ PD fun x y => ∑ r ∈ Finset.range rank, inner ℝ (⋯.vec x) (⋯.vec y)
  induction rank with
  --> ⊢ PD fun x y => ∑ r ∈ Finset.range 0, inner ℝ (⋯.vec x) (⋯.vec y)
  | zero => exact fun _ _ _ => .zero
  --> n : ℕ;  ih : PD fun x y => ∑ r ∈ Finset.range n, inner ℝ (⋯.vec x) (⋯.vec y)
  --> ⊢ PD fun x y => ∑ r ∈ Finset.range (n + 1), inner ℝ (⋯.vec x) (⋯.vec y)
  | succ n ih => simp only [Finset.sum_range_succ]; /-> ⊢ PD fun x y => ∑ r ∈ Finset.range n, inner ℝ (⋯.vec x) (⋯.vec y) + inner ℝ (⋯.vec x) (⋯.vec y) -/ exact ih.add (.inner _)

lemma start (hl : ∀ a < ml, 0 < al a) (hk : ∀ a < mf, 0 < ak a) (h : 0 < nu 0) (z0 : zf 0 = 0) (hz : ∀ j < NZ, zf j ≤ zf (j + 1)) :
    ∀ j ≤ NZ, Good (lk 0) (nu 0) (fun _ _ => 0) (zz j) (∑ j ∈ Finset.range j, free j)
  | 0, _ => by simpa [zz, z0] using (lk_ok hl h).good
  | j + 1, hj => by
    --> ⊢ Good (lk 0) (nu 0) (fun x x_1 => 0) (zz (j + 1)) (∑ j ∈ Finset.range (j + 1), free j)
    have he : ∀ k < ml * ml, 0 < el k := pair_pos hl hl
    have hm : ∀ k < mf * nl, 0 < Numerics.em k := pair_pos hk he
    have iK := mx_ib (kc j) hk
    --> iK : IB (mx mf ak (kc j))
    have := (start hl hk h z0 hz j (by omega)).free (z' := zz (j + 1)) (mul_nonneg (z0 ▸ chain hz j (by omega)) (exp_pos _).le)
      (mul_le_mul_of_nonneg_right (hz j hj) (exp_pos _).le) (lk_ok hl h).b iK (mx_ib (KL j) hm).b fun x y => by
        --> x y : Space
        --> ⊢ ∫ (u : Space), mx mf ak (kc j) (x - u) * lk 0 (u - y) = mx (mf * nl) Numerics.em (KL j) (x - y)
        simp only [lk, ← neg_sub y, mx_neg (ml * ml)]; rw [neg_sub]; /-> ⊢ ∫ (u : Space), mx mf ak (kc j) (x - u) * mx (ml * ml) el (LL 0) (y - u) = … -/ exact mx_conv _ _ hk he x y
    --> this : Good (lk 0) (nu 0) (fun x x_1 => 0) (zz (j + 1)) (∑ j ∈ Finset.range j, free j + 2 * (zz (j + 1) - zz j - (∫ (d : Space), mx mf ak (kc j) d * (2 * lk 0 d - mx mf ak (kc j) d)) * (zz (j + 1) ^ 2 - zz j ^ 2) / 2 + (∫ (d : Space), mx mf ak (kc j) d * mx (mf * nl) Numerics.em (KL j) d) * (zz (j + 1) ^ 3 - zz j ^ 3) / 3))
    simp only [mul_sub (mx _ _ _ _), mul_left_comm _ (2 : ℝ)] at this
    --> this : Good (lk 0) (nu 0) (fun x x_1 => 0) (zz (j + 1)) (∑ j ∈ Finset.range j, free j + 2 * (zz (j + 1) - zz j - (∫ (d : Space), 2 * (mx mf ak (kc j) d * lk 0 d) - mx mf ak (kc j) d * mx mf ak (kc j) d) * (zz (j + 1) ^ 2 - zz j ^ 2) / 2 + …))
    rw [integral_sub ((iK.mul (lk_ok hl h).b).smul 2).i (iK.mul iK.b).i, integral_const_mul, mx_dot _ _ hk hk, mx_dot _ _ hk hm,
      lk, mx_dot _ _ hk he] at this
    rw [Finset.sum_range_succ]; /-> ⊢ Good (lk 0) (nu 0) (fun x x_1 => 0) (zz (j + 1)) (∑ x ∈ Finset.range j, free x + free j) -/ exact this

lemma W_le (T0 : 0 < T) (θ0 : 0 ≤ theta) (t0 : 0 < tw 0) (ht : ∀ k < NW, tw k ≤ tw (k + 1)) (d : Space) :
    ∀ k < NW, T * mx (k + 1) ew WW d + Vs (tw (k + 1)) d ≤ theta * Vs (tw 0) d + (1 - theta) * Vs (tw 1) d
  | 0, hk => by
    --> ⊢ T * mx (0 + 1) ew WW d + Vs (tw (0 + 1)) d ≤ theta * Vs (tw 0) d + (1 - theta) * Vs (tw 1) d
    have := mul_le_mul_of_nonneg_left (Vs_sub t0 (ht 0 hk) d) θ0
    --> this : theta * (2 / √π * (tw (0 + 1) - tw 0) * gs ((tw 0 * tw 0 + tw 0 * tw (0 + 1) + tw (0 + 1) * tw (0 + 1)) / 3) d) ≤ theta * (Vs (tw 0) d - Vs (tw (0 + 1)) d)
    rw [mx, Finset.sum_range_one, ← mul_assoc, WW, mul_div_cancel₀ _ T0.ne', if_pos rfl, ew]; /-> ⊢ theta * (2 / √π * (tw (0 + 1) - tw 0)) * gs ((tw 0 * tw 0 + tw 0 * tw (0 + 1) + tw (0 + 1) * tw (0 + 1)) / 3) d + Vs (tw (0 + 1)) d ≤ … -/ linarith
  | k + 1, hk => by
    --> ⊢ T * mx (k + 1 + 1) ew WW d + Vs (tw (k + 1 + 1)) d ≤ theta * Vs (tw 0) d + (1 - theta) * Vs (tw 1) d
    have := Vs_sub (t0.trans_le (chain ht _ hk.le)) (ht _ hk) d
    --> this : 2 / √π * (tw (k + 1 + 1) - tw (k + 1)) * gs ((tw (k + 1) * tw (k + 1) + tw (k + 1) * tw (k + 1 + 1) + tw (k + 1 + 1) * tw (k + 1 + 1)) / 3) d ≤ Vs (tw (k + 1)) d - Vs (tw (k + 1 + 1)) d
    rw [mx, Finset.sum_range_succ, ← mx, mul_add, ← mul_assoc, WW, mul_div_cancel₀ _ T0.ne', if_neg (by omega), ew]
    --> ⊢ T * mx (k + 1) ew WW d + 1 * (2 / √π * (tw (k + 1 + 1) - tw (k + 1))) * gs ((tw (k + 1) * tw (k + 1) + tw (k + 1) * tw (k + 1 + 1) + tw (k + 1 + 1) * tw (k + 1 + 1)) / 3) d + Vs (tw (k + 1 + 1)) d ≤ …
    linarith [W_le T0 θ0 t0 ht d k (by omega)]

set_option maxHeartbeats 1000000 in
theorem claim_of_facts (hr : rs = radius) (ht : temperature = temp) (facts : Facts) : Claim claimed := by
  obtain ⟨⟨hT, ml0, NW0, θ0, θ1, t0, r0⟩, ⟨hp, hl, hk⟩, ⟨htw, hrb⟩, ⟨hν, ν1, hL⟩, grid, ⟨η1, hex⟩, hfar, hζ, hσ, htouch, ⟨z0, z1, hz⟩, hp0, hb, hfin, -⟩ := facts
  --> hT : temp ≤ T;  ml0 : 0 < ml;  NW0 : 0 < NW;  θ0 : 0 ≤ theta;  θ1 : theta ≤ 1;  t0 : 0 < tw 0
  --> r0 : rb 0 = 0;  hp : ∀ a < m, 0 < ap a;  hl : ∀ a < ml, 0 < al a;  hk : ∀ a < mf, 0 < ak a
  --> htw : ∀ k < NW, tw k ≤ tw (k + 1);  hrb : ∀ i < NF, rb i ≤ rb (i + 1);  hν : ∀ j < J + 1, 0 < nu j
  --> ν1 : 0 < scale;  hL : ∀ k < ml * ml, k = 0 ∨ LL J k = 0
  --> grid : ∀ i < NF, 0 < hw (i / F) ∧ |pos i| + dl (i / F) ≤ 1 ∧ rb (i + 1) ^ 2 - rb i ^ 2 ≤ 2 * dl (i / F) * hw (i / F)
  --> η1 : eta ≤ 1;  hex : ∀ t < 5, ∀ k < size t, t = 3 ∨ t = 4 ∧ vary = 0 ∨ ew 0 ≤ ex t k
  --> hfar : ∀ j < J, far j 2 + 4 * far j 0 + 2 * (2 * far j 0 + far j 4) * iv j ≤ eta / ↑J
  --> hζ : ∀ j < J, drift j ≤ rexp (ze j) * Sk j ∧ drift j ≤ rexp (ze (j + 1)) * Sk j
  --> hσ : ∀ j < J, 0 ≤ sigma j ∧ (sigma j = 0 ∨ drift j + sigma j ≤ 0 ∧ J1 ≤ j)
  --> htouch : ∀ j < J, 0 < touch j;  z0 : zf 0 = 0;  z1 : zf NZ = 1;  hz : ∀ j < NZ, zf j ≤ zf (j + 1)
  --> hp0 : Numerics.unit = 0 ∧ ∑ j ∈ Finset.range NZ, free j ≤ p0 ∨ 0 < Numerics.unit ∧ 0 < LL 0 0 ∧ ml = 1 ∧ 2 * (rexp (ze 0) * (1 - LL 0 0) + Numerics.unit ^ 3 * (∑ i ∈ Finset.range NF, log (1 + peak * rexp (-(width * rb i ^ 2))) * shell i + peak * rexp (-(width / 2 * X)) * Numerics.gi (width / 2))) < p0
  --> hb : claimed < -(T * (pressure * cell - ze J + log (Numerics.gi (2 * π ^ 2 / T) / scale)) + (theta * offset (tw 0) + (1 - theta) * offset (tw 1)))
  --> hfin : ∀ i < NF, ∀ s < 2, rexp (∑ d ∈ Finset.range 6, tf (i / F) d * power i d + radf (i / F)) ≤ run s i lev 0 1
  have T0 : 0 < T := hl 0 ml0
  have J0 : (0 : ℝ) < J := by unfold J; /-> ⊢ 0 < ↑(2 ^ lev) -/ positivity
  have tp (k) (hk : k ≤ NW) := t0.trans_le (chain htw k hk)
  --> tp : ∀ k ≤ NW, 0 < tw k
  have W0 (k) (hk : k < NW) : 0 ≤ WW k := by have := sub_nonneg.2 (htw k hk); unfold WW; /-> this : 0 ≤ tw (k + 1) - tw k  ⊢ 0 ≤ (if k = 0 then theta else 1) * (2 / √π * (tw (k + 1) - tw k)) / T -/ positivity
  have e0 : 0 < ew 0 := by have := tp (0 + 1) NW0; unfold ew; /-> this : 0 < tw (0 + 1)  ⊢ 0 < (tw 0 * tw 0 + tw 0 * tw (0 + 1) + tw (0 + 1) * tw (0 + 1)) / 3 -/ positivity
  have hep : ∀ k < m * m, 0 < ep k := pair_pos hp hp
  have rn (s i) : run s i lev 0 1 = gg s i J := by simpa [gg, J] using run_eq s i lev 0
  have s2 (s) : sn s < 2 := by cases s <;> decide
  simp only [rn] at hfin
  --> hfin : ∀ i < NF, ∀ s < 2, rexp (∑ d ∈ Finset.range 6, tf (i / F) d * power i d + radf (i / F)) ≤ gg s i J
  have gp (s i) (hi : i < NF) (j) (hj : j ≤ J) : 0 < gg (sn s) i j := by
    induction hj using Nat.decreasingInduction with
    --> ⊢ 0 < gg (sn s) i J
    | self => exact (exp_pos _).trans_le (hfin i hi _ (s2 s))
    --> h✝ : j < J;  ih : 0 < gg (sn s) i (j + 1)
    | of_succ j _ ih => exact (stp_pos ih).trans_le (min_le_left _ _)
  have tl0 (d) : 0 ≤ tl d := mul_nonneg (W0 0 NW0) (exp_pos _).le
  have eγ (j) : EB (gamma j) := ⟨.ite' (measurableSet_lt (by fun_prop) (by fun_prop)) (mx_ib _ hep).b
    (((gs_ib e0).smul _).smul _).b, fun d => by simp [gamma, gam, mx_neg, tl, gs]⟩
  have eg (c) : EB fun d => exp (cellf NF c d) := ⟨(cellf_ib _ _).b.exp, by simp [cellf_neg]⟩
  have path (j) (hj : j ≤ J) : Good (lk j) (nu j) (pot j) (exp (ze j)) (p0 + ∑ j ∈ Finset.range j, gain j) := by
    induction j with
    | zero =>
      --> hj : 0 ≤ J  ⊢ Good (lk 0) (nu 0) (pot 0) (rexp (ze 0)) (p0 + ∑ j ∈ Finset.range 0, gain j)
      have g (k) : GG 0 k = 0 := by rw [GG, if_pos rfl]
      rw [show pot 0 = fun _ _ => 0 by ext; /-> x✝¹ : Bool;  x✝ : Space  ⊢ pot 0 x✝¹ x✝ = 0 -/ simp [pot, gamma, gam, mx, g, gg, cellf]]
      --> ⊢ Good (lk 0) (nu 0) (fun x x_1 => 0) (rexp (ze 0)) (p0 + ∑ j ∈ Finset.range 0, gain j)
      rcases hp0 with ⟨-, h⟩ | ⟨u0, c0, m1, h⟩
      --> h : ∑ j ∈ Finset.range NZ, free j ≤ p0
      · simpa [zz, z1] using (start hl hk (hν 0 (by omega)) z0 hz NZ le_rfl).mono h
      --> u0 : 0 < Numerics.unit;  c0 : 0 < LL 0 0;  m1 : ml = 1
      --> h : 2 * (rexp (ze 0) * (1 - LL 0 0) + Numerics.unit ^ 3 * (∑ i ∈ Finset.range NF, log (1 + peak * rexp (-(width * rb i ^ 2))) * shell i + peak * rexp (-(width / 2 * X)) * Numerics.gi (width / 2))) < p0
      have k := lk_ok hl (hν 0 (by omega))
      --> k : KOK (lk 0) (nu 0)
      have a0 : 0 < el 0 := pair_pos hl hl 0 (by positivity)
      rw [show lk 0 = fun d => LL 0 0 * gs (el 0) d by ext; simp [lk, mx, m1]] at k ⊢
      --> k : KOK (fun d => LL 0 0 * gs (el 0) d) (nu 0)
      --> ⊢ Good (fun d => LL 0 0 * gs (el 0) d) (nu 0) (fun x x_1 => 0) (rexp (ze 0)) (p0 + ∑ j ∈ Finset.range 0, gain j)
      refine (k.fermi a0 c0 (exp_pos _) (lt_of_le_of_lt ?_ h)).mono (by simp)
      --> ⊢ 2 * (rexp (ze 0) * (1 - LL 0 0) + ∫ (d : Space), log (1 + rexp (ze 0) * (LL 0 0 * gi (el 0) * gs (π ^ 2 / el 0) d))) ≤ 2 * (rexp (ze 0) * (1 - LL 0 0) + Numerics.unit ^ 3 * (∑ i ∈ Finset.range NF, log (1 + peak * rexp (-(width * rb i ^ 2))) * shell i + peak * rexp (-(width / 2 * X)) * Numerics.gi (width / 2)))
      simp only [← mul_assoc (exp _) _ (gs _ _)]; gcongr
      --> ⊢ ∫ (d : Space), log (1 + rexp (ze 0) * (LL 0 0 * gi (el 0)) * gs (π ^ 2 / el 0) d) ≤ …
      exact riemann r0 hrb (by have := gi_pos a0; exact mul_pos (exp_pos _) (mul_pos c0 this)) u0 a0
    | succ j ih =>
      --> ih : j ≤ J → Good (lk j) (nu j) (pot j) (rexp (ze j)) (p0 + ∑ j ∈ Finset.range j, gain j)
      --> hj : j + 1 ≤ J
      --> ⊢ Good (lk (j + 1)) (nu (j + 1)) (pot (j + 1)) (rexp (ze (j + 1))) (p0 + ∑ j ∈ Finset.range (j + 1), gain j)
      have n0 := hν j (by omega); have n1 := hν (j + 1) (by omega)
      --> n0 : 0 < nu j;  n1 : 0 < nu (j + 1)
      have sf : Soft (ka j) (kb j) := soft (htouch j hj) rfl rfl
      let v (s) := cellf NF fun i => log (min (gg (sn s) i j) (low (sn s) i j))
      let v' (s) := cellf NF fun i => log (gg (sn s) i (j + 1))
      obtain ⟨B, hB⟩ := (ker_bk (f := fun s d => |v s d| + |v' s d|) fun s => (cellf_ib _ _).b.abs.add (cellf_ib _ _).b.abs).b
      --> B : ℝ;  hB : ∀ (x : Om × Om), |ker (fun s d => |v s d| + |v' s d|) x.1 x.2| ≤ B
      replace hB (s d) : |v s d| + |v' s d| ≤ B := (le_abs_self _).trans (by simpa [ker] using hB ((d, s), (0, true)))
      have := (ih (by omega)).step (ζ' := ze (j + 1)) (m := mean j) (D := drift j) (ψ := fun s => cellf NF fun i => psi (sn s) j i)
        sf (lk_ok hl n0) (lk_ok hl n1) (g := fun s d => exp (v s d))
        (g' := fun s d => exp (v' s d)) (c := fun s => cellf NF (cee (sn s) j)) (κ := fun s => cellf NF (kap (sn s) j))
        (eγ j) (eγ (j + 1)) (fun _ => eg _) (fun _ => eg _) (exp_pos (-B))
        (fun s d => exp_le_exp.2 (by linarith [hB s d, abs_nonneg (v' s d), neg_abs_le (v s d)]))
        (fun s d => exp_le_exp.2 (by linarith [hB s d, abs_nonneg (v s d), neg_abs_le (v' s d)])) (fun s d => ?_)
        (mx_ib (pc j) hp) (mx_ib (qc j) hp) (mx_ib (PP j) hep).b (mx_ib (PQ j) hep).b (mx_ib (QQ j) hep).b
        (mx_conv _ _ hp hp) (mx_conv _ _ hp hp) (mx_conv _ _ hp hp) (fun _ => cellf_ib _ _) (fun _ => cellf_ib _ _)
        (fun _ => cellf_neg _ _) (fun s d => ?_) (fun _ => cellf_ib _ _)
        (fun s d => by rcases cellf_cases r0 hrb d with ⟨-, i, -, -, c⟩ | ⟨-, c⟩ <;> rw [c]; unfold psi; positivity) (hσ j hj).1
        ((hσ j hj).2.imp_right fun h => ⟨h.1, by simp [cellf, cee, h.2.not_gt, Finset.mul_sum, mul_assoc]⟩)
        (by simp only [cellf_int r0 hrb, mx_zero, mx_int _ hp]; rfl) ?_
      --> this : Good (lk (j + 1)) (nu (j + 1)) (fun s d => gamma (j + 1) d - log (rexp (v' s d))) (rexp (ze (j + 1))) (p0 + ∑ j ∈ Finset.range j, gain j + (mean j ^ 2 / 2 + rexp (max (ze j) (ze (j + 1))) ^ 2 * (2 * ((∫ (d : Space), cellf NF (kap (sn true) j) d) + ∫ (d : Space), cellf NF (kap (sn false) j) d) - ((∫ (d : Space), cellf NF (cee (sn true) j) d) + ∫ (d : Space), cellf NF (cee (sn false) j) d))))
      · simp only [cellf_int r0 hrb, log_exp] at this
        --> this : Good (lk (j + 1)) (nu (j + 1)) (fun s d => gamma (j + 1) d - v' s d) (rexp (ze (j + 1))) (p0 + ∑ j ∈ Finset.range j, gain j + (mean j ^ 2 / 2 + rexp (max (ze j) (ze (j + 1))) ^ 2 * (2 * (∑ i ∈ Finset.range NF, kap (sn true) j i * shell i + ∑ i ∈ Finset.range NF, kap (sn false) j i * shell i) - (∑ i ∈ Finset.range NF, cee (sn true) j i * shell i + ∑ i ∈ Finset.range NF, cee (sn false) j i * shell i))))
        rw [Finset.sum_range_succ, ← add_assoc]; /-> ⊢ Good (lk (j + 1)) (nu (j + 1)) (pot (j + 1)) (rexp (ze (j + 1))) (p0 + ∑ x ∈ Finset.range j, gain x + gain j) -/ exact this
      --> s : Bool;  d : Space  ⊢ pot j s d ≤ gamma j d - log (rexp (v s d))
      · rcases cellf_cases r0 hrb d with ⟨-, i, hi, -, c⟩ | ⟨-, c⟩ <;> simp only [pot, v, c, log_exp, le_refl]
        --> i : ℕ;  hi : i < NF;  c : ∀ (c : ℕ → ℝ), cellf NF c d = c i
        --> ⊢ gamma j d - log (gg (sn s) i j) ≤ gamma j d - log (min (gg (sn s) i j) (low (sn s) i j))
        exact sub_le_sub_left (log_le_log (stp_pos (gp s i hi _ hj)) (min_le_left _ _)) _
      --> s : Bool;  d : Space
      --> ⊢ StepOK (gamma j d) (gamma (j + 1) d) (rexp (v s d)) (rexp (v' s d)) (mx (m * m) ep (PP j) d + 2 * mx (m * m) ep (PQ j) d - 2 * kb j * sigma j * cellf NF (fun i => psi (sn s) j i) d) (mx (m * m) ep (QQ j) d) (same (lk j) s d) (same (lk (j + 1)) s d) (nu j) (nu (j + 1)) (cellf NF (cee (sn s) j) d) (cellf NF (kap (sn s) j) d) (cellf NF (fun i => psi (sn s) j i) d)
      · rcases cellf_cases r0 hrb d with ⟨a, i, hi, b, c⟩ | ⟨a, c⟩
        --> a : ‖d‖ < rb NF;  i : ℕ;  hi : i < NF;  b : ‖d‖ ^ 2 ∈ Icc (rb i ^ 2) (rb (i + 1) ^ 2)
        --> c : ∀ (c : ℕ → ℝ), cellf NF c d = c i
        · have g := gp s i hi _ hj
          --> g : 0 < gg (sn s) i (j + 1)
          simp only [gamma, if_pos a, v, v', c, exp_log g, exp_log (stp_pos g), gam_succ]
          --> ⊢ StepOK (gam j d) (gam (j + 1) d) (min (gg (sn s) i j) (low (sn s) i j)) (gg (sn s) i (j + 1)) (gam (j + 1) d - gam j d - cq j d - 2 * kb j * sigma j * psi (sn s) j i) (mx (m * m) ep (QQ j) d) (same (lk j) s d) (same (lk (j + 1)) s d) (nu j) (nu (j + 1)) (cee (sn s) j i) (kap (sn s) j i) (psi (sn s) j i)
          exact stp_ok (enc (grid i hi) b j) n0 n1 (mul_nonneg (mul_nonneg two_pos.le sf.2.1) (hσ j hj).1) s g
        --> a : rb NF ≤ ‖d‖;  c : ∀ (c : ℕ → ℝ), cellf NF c d = 0
        simp only [gamma, if_neg a.not_gt, v, v', c, exp_zero, gam_succ, mul_zero, sub_zero]
        --> ⊢ StepOK (↑j / ↑J * tl d) (↑(j + 1) / ↑J * tl d) 1 1 (gam (j + 1) d - gam j d - cq j d) (mx (m * m) ep (QQ j) d) (same (lk j) s d) (same (lk (j + 1)) s d) (nu j) (nu (j + 1)) 0 0 0
        have hX : X ≤ ‖d‖ ^ 2 := pow_le_pow_left₀ (r0 ▸ chain hrb _ le_rfl) a 2
        have et : tl d = eta * exp (ew 0 * (X - ‖d‖ ^ 2)) := by rw [tl, eta, mul_assoc, ← exp_add, gs]; /-> ⊢ WW 0 * rexp (-(ew 0 * ‖d‖ ^ 2)) = WW 0 * rexp (-(ew 0 * X) + ew 0 * (X - ‖d‖ ^ 2)) -/ ring_nf
        have t1 : tl d ≤ 1 := et ▸ mul_le_one₀ η1 (exp_pos _).le (exp_le_one_iff.2 (mul_nonpos_of_nonneg_of_nonpos e0.le (sub_nonpos.2 hX)))
        have r (j) (hj : j ≤ J) : j / J * tl d ∈ Icc 0 1 :=
          ⟨mul_nonneg (by positivity) (tl0 d), mul_le_one₀ ((div_le_one J0).2 (Nat.cast_le.2 hj)) (tl0 d) t1⟩
        have k (t) (ht : t < 5 ∧ t ≠ 3) : |kn j t d| ≤ far j t * exp (ew 0 * (X - ‖d‖ ^ 2)) := by
          rw [far, Finset.sum_mul, kn, mx]; refine norm_sum_le_of_le (E := ℝ) _ fun k hk => ?_
          --> k : ℕ;  hk : k ∈ Finset.range (size t)
          --> ⊢ ‖coef j t k * gs (ex t k) d‖ ≤ |coef j t k| * rexp (-(ex t k * X)) * rexp (ew 0 * (X - ‖d‖ ^ 2))
          rcases (hex t ht.1 k (Finset.mem_range.1 hk)).resolve_left ht.2 with ⟨rfl, h⟩ | h
          --> h : vary = 0;  ht : 4 < 5 ∧ 4 ≠ 3;  hk : k ∈ Finset.range (size 4)
          --> ⊢ ‖coef j 4 k * gs (ex 4 k) d‖ ≤ |coef j 4 k| * rexp (-(ex 4 k * X)) * rexp (ew 0 * (X - ‖d‖ ^ 2))
          · simp [coef, LL, h]
          --> h : ew 0 ≤ ex t k
          rw [norm_eq_abs, abs_mul, gs, abs_exp, mul_assoc, ← exp_add]; gcongr
          --> ⊢ -(ex t k * ‖d‖ ^ 2) ≤ -(ex t k * X) + ew 0 * (X - ‖d‖ ^ 2)
          linear_combination mul_nonneg (sub_nonneg.2 h) (sub_nonneg.2 hX)
        obtain ⟨k0, -, k2, -, k4⟩ := kn_eq j d
        --> k0 : kn j 0 d = cq j d;  k2 : kn j 2 d = gam (j + 1) d - gam j d
        --> k4 : kn j 4 d = lk (j + 1) d - lk j d
        have k5 : |same (lk (j + 1)) s d - same (lk j) s d| ≤ |kn j 4 d| := by cases s <;> simp [same, k4]
        refine tail_ok n0 n1 (r j (by omega)) (r _ hj) ?_
        --> ⊢ |gam (j + 1) d - gam j d - cq j d| + 3 * |mx (m * m) ep (QQ j) d| + 2 * (2 * |mx (m * m) ep (QQ j) d| + |same (lk (j + 1)) s d - same (lk j) s d|) * (1 / min (nu j) (nu (j + 1))) ≤ ↑(j + 1) / ↑J * tl d - ↑j / ↑J * tl d
        have m0 := lt_min n0 n1
        --> m0 : 0 < min (nu j) (nu (j + 1))
        grw [k5, ← k2, ← cq, ← k0, abs_sub, k 0 (by omega), k 2 (by omega), k 4 (by omega), et, ← iv]; push_cast
        --> ⊢ far j 2 * rexp (ew 0 * (X - ‖d‖ ^ 2)) + far j 0 * rexp (ew 0 * (X - ‖d‖ ^ 2)) + 3 * (far j 0 * rexp (ew 0 * (X - ‖d‖ ^ 2))) + 2 * (2 * (far j 0 * rexp (ew 0 * (X - ‖d‖ ^ 2))) + far j 4 * rexp (ew 0 * (X - ‖d‖ ^ 2))) * iv j ≤ (↑j + 1) / ↑J * (eta * rexp (ew 0 * (X - ‖d‖ ^ 2))) - ↑j / ↑J * (eta * rexp (ew 0 * (X - ‖d‖ ^ 2)))
        linear_combination exp (ew 0 * (X - ‖d‖ ^ 2)) * hfar j hj
      --> ⊢ ∀ z ∈ {rexp (ze j), rexp (ze (j + 1))}, drift j ≤ z * ((∫ (d : Space), cellf NF (kap (sn true) j) d) + ∫ (d : Space), cellf NF (kap (sn false) j) d)
      · simp only [cellf_int r0 hrb, mx_zero, mx_int _ hp]
        --> ⊢ ∀ z ∈ {rexp (ze j), rexp (ze (j + 1))}, drift j ≤ z * (∑ i ∈ Finset.range NF, kap (sn true) j i * shell i + ∑ i ∈ Finset.range NF, kap (sn false) j i * shell i)
        rintro z (rfl | rfl)
        --> ⊢ drift j ≤ rexp (ze j) * …
        exacts [(hζ j hj).1, (hζ j hj).2]
  refine (path J le_rfl).claim (T := T) (W := mx NW ew WW) (ht ▸ hT) (fun d => ?_) ν1 rfl
    (.sum fun k _ => contDiff_const.mul (contDiff_const.mul (contDiff_norm_sq ℝ)).neg.exp) t0 (tp 1 NW0) ⟨θ0, θ1⟩ (mx_neg _ _ _)
    (fun d hd => ?_) (fun s d => ?_) (by rw [side_cube, hr]; /-> ⊢ claimed < -(T * ((p0 + ∑ j ∈ Finset.range J, gain j) * (4 * π / 3 * radius ^ 3) - ze J + log (gi (2 * π ^ 2 / T) / scale)) + (theta * (tw 0 / √π + π / (2 * tw 0 ^ 2 * (4 * π / 3 * radius ^ 3))) + (1 - theta) * (tw 1 / √π + π / (2 * tw 1 ^ 2 * (4 * π / 3 * radius ^ 3))))) -/ exact hb)
  --> d : Space  ⊢ lk J d = (1 - nu J) * gs (T / 2) d
  · rw [nu, sub_sub_cancel, Finset.sum_mul, lk, mx]
    --> ⊢ ∑ k ∈ Finset.range (ml * ml), LL J k * gs (el k) d = ∑ i ∈ Finset.range (ml * ml), LL J i * gs (T / 2) d
    refine Finset.sum_congr rfl fun k hk => ?_
    --> k : ℕ;  hk : k ∈ Finset.range (ml * ml)  ⊢ LL J k * gs (el k) d = LL J k * gs (T / 2) d
    rcases hL k (Finset.mem_range.1 hk) with rfl | h
    --> hk : 0 ∈ Finset.range (ml * ml)  ⊢ LL J 0 * gs (el 0) d = LL J 0 * gs (T / 2) d
    · congr 2; simp only [el, Nat.zero_div, Nat.zero_mod]; rw [← T]; field_simp; /-> ⊢ 2 = 1 + 1 -/ ring
    --> h : LL J k = 0
    · simp [h]
  --> d : Space;  hd : d ≠ 0  ⊢ T * mx NW ew WW d ≤ theta * Vs (tw 0) d + (1 - theta) * Vs (tw 1) d
  · have := W_le T0 θ0 t0 htw d (NW - 1) (by omega)
    --> this : T * mx (NW - 1 + 1) ew WW d + Vs (tw (NW - 1 + 1)) d ≤ theta * Vs (tw 0) d + (1 - theta) * Vs (tw 1) d
    rw [Nat.sub_add_cancel NW0] at this
    --> this : T * mx NW ew WW d + Vs (tw NW) d ≤ theta * Vs (tw 0) d + (1 - theta) * Vs (tw 1) d
    exact (le_add_of_nonneg_right (Vs_nonneg (tp _ le_rfl) d hd)).trans this
  --> s : Bool;  d : Space  ⊢ pot J s d ≤ mx NW ew WW d
  rcases cellf_cases r0 hrb d with ⟨a, i, hi, b, c⟩ | ⟨a, c⟩
  --> a : ‖d‖ < rb NF;  i : ℕ;  hi : i < NF;  b : ‖d‖ ^ 2 ∈ Icc (rb i ^ 2) (rb (i + 1) ^ 2)
  --> c : ∀ (c : ℕ → ℝ), cellf NF c d = c i
  · have h1 := (le_log_iff_exp_le (gp s i hi _ le_rfl)).2 (hfin i hi _ (s2 s))
    --> h1 : ∑ d ∈ Finset.range 6, tf (i / F) d * power i d + radf (i / F) ≤ log (gg (sn s) i J)
    obtain ⟨δ, δ1, H⟩ := enclose (grid i hi) b
    --> δ : ℝ;  δ1 : |δ| ≤ 1
    --> H : ∀ (n : ℕ) (e c a : ℕ → ℝ), (∀ d < 6, a d = ∑ k ∈ Finset.range n, c k * taylor (e k) (i / F) d) → Aff δ (mix n e c (‖d‖ ^ 2)) (∑ d ∈ Finset.range 6, a d * power i d) (dl (i / F) * a 1) (∑ k ∈ Finset.range n, |c k| * rest (e k) (i / F) + dl (i / F) * ∑ d ∈ Finset.range 6, ↑d * |a d|) ∧ |∑ d ∈ Finset.range 6, a d * power i d| ≤ ∑ d ∈ Finset.range 6, |a d|
    have h2 : _ ≤ radf (i / F) := (abs_le.1 ((H (m * m + NW) ef cf (tf (i / F)) fun _ _ => rfl).1.ball δ1)).2
    --> h2 : mix (m * m + NW) ef cf (‖d‖ ^ 2) - ∑ d ∈ Finset.range 6, tf (i / F) d * power i d ≤ radf (i / F)
    have h3 : mix (m * m + NW) ef cf (‖d‖ ^ 2) = gam J d + -mx NW ew WW d := by
      rw [mix, Finset.sum_range_add]; congr 1
      --> ⊢ ∑ x ∈ Finset.range (m * m), cf x * rexp (-(ef x * ‖d‖ ^ 2)) = gam J d
      · exact Finset.sum_congr rfl fun k hk => by simp [ef, cf, Finset.mem_range.1 hk, gs]
      --> ⊢ ∑ x ∈ Finset.range NW, cf (m * m + x) * rexp (-(ef (m * m + x) * ‖d‖ ^ 2)) = -mx NW ew WW d
      · simp [ef, cf, mx, gs]
    simp only [pot, gamma, if_pos a, c]; /-> ⊢ gam J d - log (gg (sn s) i J) ≤ mx NW ew WW d -/ linear_combination h1 + h2 - h3
  --> a : rb NF ≤ ‖d‖;  c : ∀ (c : ℕ → ℝ), cellf NF c d = 0
  · simp only [pot, gamma, if_neg a.not_gt, c, div_self J0.ne', one_mul, sub_zero]
    --> ⊢ tl d ≤ mx NW ew WW d
    exact Finset.single_le_sum (f := fun k => WW k * gs (ew k) d)
      (fun k hk => mul_nonneg (W0 k (Finset.mem_range.1 hk)) (exp_pos _).le) (Finset.mem_range.2 NW0)
end HEG
end

theorem main : Facts → Claim (-0.8962194) := fun facts =>
  (congrArg Claim (by norm_num [Numerics.claimed])).mp
    (HEG.claim_of_facts (by norm_num [rs, Numerics.radius]) (by norm_num [temperature, Numerics.temp]) facts)
```
